# LiB₃H: ²Δ: bounds proved in Lean

## Problem

I want rigorous lower and upper bounds on the lowest energy, in hartree, of a model transition state for passing a hydrogen atom from BH to LiB₂, among states with the symmetry ²Δ (total spin 1/2, orbital angular momentum ±2 about the axis). The Hamiltonian is the nonrelativistic Coulomb one, with fixed point nuclei, and the energy includes their repulsion. The Lean file below gives their positions in bohr.

## Result

The exact value is between -90.046 and -81.600. The bounds differ by 9.4% of the size of the lower one.

## The claim in Lean 4

```lean
import Mathlib

open MeasureTheory

abbrev Space := EuclideanSpace ℝ (Fin 3)

/-- `N` quantum particles: their masses, their potential energy, and a condition on their wave function. -/
structure Particles (N : ℕ) where
  mass : Fin N → ℝ
  potential : (Fin N → Space) → ℝ
  Allowed : ((Fin N → Space) → ℝ) → Prop

def Particles.IsState {N : ℕ} (S : Particles N) (ψ : (Fin N → Space) → ℝ) : Prop :=
  ContDiff ℝ (⊤ : ℕ∞) ψ ∧ HasCompactSupport ψ ∧ S.Allowed ψ ∧ ∫ x, ψ x ^ 2 = 1

noncomputable def kinetic {N : ℕ} (mass : Fin N → ℝ) (ψ : (Fin N → Space) → ℝ)
    (x : Fin N → Space) : ℝ :=
  ∑ i, ∑ k, fderiv ℝ ψ x (Pi.single i (EuclideanSpace.single k 1)) ^ 2 / (2 * mass i)

noncomputable def Particles.energy {N : ℕ} (S : Particles N) (ψ : (Fin N → Space) → ℝ) : ℝ :=
  ∫ x, (kinetic S.mass ψ x + S.potential x * ψ x ^ 2)

noncomputable def Particles.groundEnergy {N : ℕ} (S : Particles N) : ℝ :=
  sInf (S.energy '' {ψ | S.IsState ψ})

/-- The Pauli principle for electrons, of which the first `up` have spin up and the rest spin down. -/
def Pauli {N : ℕ} (up : ℕ) (ψ : (Fin N → Space) → ℝ) : Prop :=
  ∀ i j : Fin N, i ≠ j → (i.val < up ↔ j.val < up) → ∀ x, ψ (x ∘ Equiv.swap i j) = -ψ x

/-- The Coulomb energy of electrons at `x`, among nuclei given as (charge, position). -/
noncomputable def coulomb {N : ℕ} (nuclei : List (ℝ × Space)) (x : Fin N → Space) : ℝ :=
  ∑ i, ((∑ j ∈ Finset.Iio i, 1 / ‖x i - x j‖) - (nuclei.map fun n => n.1 / ‖x i - n.2‖).sum)

/-- The Coulomb repulsion of the nuclei, with each pair counted once. -/
noncomputable def nuclearRepulsion : List (ℝ × Space) → ℝ
  | [] => 0
  | n :: rest => (rest.map fun m => n.1 * m.1 / ‖n.2 - m.2‖).sum + nuclearRepulsion rest

/-- `N` electrons, `up` of them with spin up, among fixed nuclei. -/
noncomputable def molecule (N up : ℕ) (nuclei : List (ℝ × Space)) : Particles N where
  mass _ := 1
  potential x := coulomb nuclei x + nuclearRepulsion nuclei
  Allowed := Pauli up

/-- The same particles, with a further condition on their wave function. -/
def Particles.restrict {N : ℕ} (S : Particles N) (P : ((Fin N → Space) → ℝ) → Prop) : Particles N :=
  { S with Allowed := fun ψ => S.Allowed ψ ∧ P ψ }

/-- The same particles, with `V` added to their potential energy. -/
def Particles.perturb {N : ℕ} (S : Particles N) (V : (Fin N → Space) → ℝ) : Particles N :=
  { S with potential := fun x => S.potential x + V x }

/-- The energy levels, by the min-max principle. They are counted from 0, with multiplicity. -/
noncomputable def Particles.level {N : ℕ} (S : Particles N) (k : ℕ) : ℝ :=
  sInf {E | ∃ ψ : Fin (k + 1) → (Fin N → Space) → ℝ, ∀ c : Fin (k + 1) → ℝ, ∑ a, c a ^ 2 = 1 →
    S.IsState (∑ a, c a • ψ a) ∧ S.energy (∑ a, c a • ψ a) ≤ E}

noncomputable def mean {N : ℕ} (f ψ : (Fin N → Space) → ℝ) : ℝ :=
  ∫ x, f x * ψ x ^ 2

/-- The value of `A` in the ground state, or its least value if there are several: the lower limit of
`A ψ` as the energy of `ψ` tends to the lowest. -/
noncomputable def Particles.groundValue {N : ℕ} (S : Particles N) (A : ((Fin N → Space) → ℝ) → ℝ) : ℝ :=
  sSup {a | ∃ ε > 0, ∀ ψ, S.IsState ψ → S.energy ψ ≤ S.groundEnergy + ε → a ≤ A ψ}

/-- Fock's condition that the spin can't be raised. With `Pauli up`, it makes the total spin exactly `up - N / 2`. -/
def PureSpin {N : ℕ} (up : ℕ) (ψ : (Fin N → Space) → ℝ) : Prop :=
  ∀ j : Fin N, up ≤ j.val → ∀ x, ψ x = ∑ i : Fin N with i.val < up, ψ (x ∘ Equiv.swap i j)

noncomputable def rotateAboutZ (θ : ℝ) (r : Space) : Space :=
  !₂[Real.cos θ * r 0 - Real.sin θ * r 1, Real.sin θ * r 0 + Real.cos θ * r 1, r 2]

/-- `ψ` combines only the total orbital angular momenta `m` and `-m` about the z axis. -/
def HasAxialMomentum {N : ℕ} (m : ℕ) (ψ : (Fin N → Space) → ℝ) : Prop :=
  ∀ θ x, ψ (rotateAboutZ θ ∘ x) + ψ (rotateAboutZ (-θ) ∘ x) = 2 * Real.cos (m * θ) * ψ x

noncomputable def nuclei : List (ℝ × Space) :=
  [(5, !₂[0, 0, -5.918]), (1, !₂[0, 0, -3.002]), (3, !₂[0, 0, 6.697]),
   (5, !₂[0, 0, 2.716]), (5, !₂[0, 0, -0.216])]

noncomputable def states : Particles 19 :=
  (molecule 19 10 nuclei).restrict fun ψ =>
    PureSpin 10 ψ ∧
    HasAxialMomentum 2 ψ

noncomputable def quantity : ℝ :=
  states.groundEnergy

def Claim (bound : ℝ) : Prop :=
  bound ≤ quantity
```

## Numerical facts

These assertions were checked in ball arithmetic. The proof assumes them, as the proposition `Facts` about exact real numbers, with their definitions in the namespace `Numerics`. A body of `...` stands for an array in the certificate.

```python
bits = 116
def pa(i: Nat) -> Real: ...
def sz(i: Nat) -> Nat: ...
def ps(a: Real) -> Real:
    return max(a,0.000000001)
def dl(i: Nat, j: Nat) -> Real:
    return 1.0 if i==j else 0.0
@table(8)
def cm(m: Nat) -> Real:
    return real(factorial(m))*(pi*sqrt(pi))
def im(m: Nat, a: Real, b: Real) -> Real:
    return cm(m)*exp(b*b/(4*a))/(a**(m+1)*sqrt(a))
def nk(m: Nat, a: Real, b: Real, s: Real) -> Real:
    u=a*b/(a+b)
    return u*(6+4*real(m)-u*s)
def nl(m: Nat, a: Real, b: Real, s: Real) -> Real:
    u=a*b/(a+b)
    return u**2*((6+4*real(m))*(10+4*real(m))-(20+8*real(m))*(u*s)+(u*s)**2)
def ik(m: Nat, a: Real, b: Real, c: Real, d: Real) -> Real:
    return nk(m,a,c,(b/a-d/c)**2)*im(m,a+c,b+d)
def so(a: Real, b: Real, d: Real) -> Real:
    p=a+b
    return cm(0)*exp(-(a*b/p)*d)/(p*sqrt(p))
def vi(a: Real, b: Real) -> Nat:
    return 0 if a<=b else 1
def kn(k: Nat) -> Nat: ...
def kA(k: Nat, j: Nat) -> Real: ...
def kW(k: Nat, j: Nat) -> Real: ...
def kE(k: Nat) -> Real: ...
def kC(k: Nat) -> Real: ...
def kH(k: Nat) -> Real: ...
@table(4,64)
def ka(k: Nat, j: Nat) -> Real:
    return ps(kA(k,j))
@table(4,64)
def kw(k: Nat, j: Nat) -> Real:
    return abs(kW(k,j))
def ks(k: Nat, d: Real) -> Real:
    return sum((kw(k,j)*exp(-ka(k,j)*d)) for j in range(kn(k)))
def kr(k: Nat, n: Nat) -> Real:
    return ps(kE(k))*exp(real(n)*kH(k))
assert all((1/kr(k,sz(0))<=kC(k)) for k in range(2))
assert all((all((1/kr(k,n)<=kC(k)+ks(k,kr(k,n+1)**2)+ps(kE(k))/kr(k,n+1)**2) for k in range(2))) for n in range(sz(0)))
assert all((ks(k+2,0.0)*kr(k+2,0)<=1 and sum((kw(k+2,j)/ka(k+2,j)) for j in range(kn(k+2)))<=kr(k+2,sz(0))) for k in range(2))
assert all((all((ks(k+2,kr(k+2,n)**2)*kr(k+2,n+1)<=1) for k in range(2))) for n in range(sz(0)))
def gN(g: Nat) -> Nat: ...
def gx(g: Nat, n: Nat) -> Real: ...
def ge(a: Real, b: Real, x: Real) -> Real:
    return b*x-a*x**2
def gk(l: Real, m: Real) -> Real:
    s=exp(l/2)
    t=exp(m/2)
    return (m-l)*(t-s)/(s+t)
def glo(g: Nat, n: Nat, a: Real, b: Real) -> Real:
    l=ge(a,b,gx(g,n))
    return exp(l)*max(0.0,1-max(gk(ge(a,b,gx(g,n-1)),l),gk(l,ge(a,b,gx(g,n+1))))) if n<=gN(g) else 0.0
def ghi(g: Nat, n: Nat, a: Real, b: Real) -> Real:
    return exp(ge(a,b,gx(g,n))+a*max((gx(g,n)-gx(g,n-1))**2,(gx(g,n+1)-gx(g,n))**2)/4 if n<=gN(g) else ge(a,b,max(b/(2*a),gx(g,gN(g)))) if n==gN(g)+1 else ge(a,b,min(b/(2*a),gx(g,0))))
def gb(g: Nat, n: Nat, a: Real, b: Real, c: Real) -> Real:
    return glo(g,n,a,b) if 0<=c else ghi(g,n,a,b)
def nt(a: Real, b: Real) -> Real:
    return exp(-(b*b/(4*a)))
def zq(n: Nat) -> Real:
    return 1.0 if n==1 else 3.0 if n==2 else 5.0
def zp(n: Nat) -> Real:
    return -5.918 if n==0 else -3.002 if n==1 else 6.697 if n==2 else 2.716 if n==3 else -0.216
def nuc(k: Nat, n: Nat, j: Nat) -> Real:
    return -(zq(n)*(kw(k,j)*exp(-ka(k,j)*zp(n)**2)))
def enn(u: Nat) -> Real:
    return sum((sum((zq(i)*zq(j)/abs(zp(i)-zp(j))) for j in range(i))) for i in range(5))
def vK(k: Nat) -> Nat: ...
def vA(k: Nat) -> Real: ...
def vB(k: Nat) -> Real: ...
def vC(k: Nat) -> Real: ...
def cI(n: Nat) -> Nat: ...
def cN(n: Nat) -> Nat: ...
def cA(n: Nat, j: Nat) -> Real: ...
def cB(n: Nat, j: Nat) -> Real: ...
def cC(n: Nat, j: Nat) -> Real: ...
def uN(n: Nat) -> Nat: ...
def uA(n: Nat, j: Nat) -> Real: ...
def uB(n: Nat, j: Nat) -> Real: ...
def uC(n: Nat, j: Nat) -> Real: ...
@table(sz(2))
def ve(k: Nat) -> Real:
    return ps(vA(vK(k)))
@table(sz(2))
def vc(k: Nat) -> Real:
    return vC(k)*nt(ve(k),vB(k))
@table(sz(1))
def ct(n: Nat) -> Real:
    return 2*ka(2,cI(n))
@table(sz(1))
def cs(n: Nat) -> Real:
    return sqrt(kw(2,cI(n))/im(0,ct(n)+ct(n),0.0))
@table(sz(1),16)
def ca(n: Nat, j: Nat) -> Real:
    return ps(cA(n,j))
@table(sz(1),16)
def cc(n: Nat, j: Nat) -> Real:
    return cC(n,j)*nt(ca(n,j),cB(n,j))
@table(sz(1),20)
def ua(n: Nat, j: Nat) -> Real:
    return ps(uA(n,j))
@table(sz(1),20)
def uc(n: Nat, j: Nat) -> Real:
    return uC(n,j)*nt(ua(n,j),uB(n,j))
def cl(n: Nat, a: Real) -> Real:
    return ct(n)/(a+ct(n))
def cf(m: Nat, n: Nat, a: Real, b: Real) -> Real:
    return cs(n)*cl(n,a)**m*im(0,a+ct(n),b)
def wn(y: Nat, n: Nat) -> Nat:
    return (kn(0) if n<5 else sz(2) if n==5 else 0) if y==0 else cN(n)*uN(n) if y==1 else cN(n)*cN(n)
def wa(y: Nat, n: Nat, j: Nat) -> Real:
    return (ka(0,j) if n<5 else ve(j)) if y==0 else ca(n,j//uN(n))+ua(n,j%uN(n))*cl(n,ua(n,j%uN(n))) if y==1 else ca(n,j//cN(n))+ca(n,j%cN(n))
def wb(y: Nat, n: Nat, j: Nat) -> Real:
    return (2*ka(0,j)*zp(n) if n<5 else vB(j)) if y==0 else cB(n,j//uN(n))+uB(n,j%uN(n))*cl(n,ua(n,j%uN(n))) if y==1 else cB(n,j//cN(n))+cB(n,j%cN(n))
def wc(y: Nat, n: Nat, j: Nat) -> Real:
    return (nuc(0,n,j) if n<5 else -vc(j)) if y==0 else cc(n,j//uN(n))*(uc(n,j%uN(n))*cf(0,n,ua(n,j%uN(n)),uB(n,j%uN(n)))) if y==1 else -(cc(n,j//cN(n))*cc(n,j%cN(n)))
@table(gN(0)+2,3,sz(1),320)
def wr(r: Nat, y: Nat, n: Nat, j: Nat) -> Real:
    return wc(y,n,j)*gb(0,r,wa(y,n,j),0.0,wc(y,n,j)) if j<wn(y,n) else 0.0
def wok(z: Nat) -> Nat:
    @table(3,sz(1),320)
    def tz(y: Nat, n: Nat, j: Nat) -> Real:
        return gb(1,z,wa(y,n,j),wb(y,n,j),wc(y,n,j)) if j<wn(y,n) else 0.0
    @table(3,sz(1),gN(0)+2)
    def tf(y: Nat, n: Nat, r: Nat) -> Real:
        return sum((wr(r,y,n,j)*tz(y,n,j)) for j in range(wn(y,n)))
    return sum((vi(pa(0),sum((tf(0,n,r)) for n in range(6))+sum((tf(1,n,r)+kw(2,cI(n))/2*tf(2,n,r)) for n in range(sz(1))))+sum((vi(-1.0,sum((tf(2,n,r) if cI(n)==k else 0.0) for n in range(sz(1))))) for k in range(kn(2)))) for r in range(gN(0)+2))
assert gx(0,0)<=0 and all((cI(n)<kn(2)) for n in range(sz(1)))
assert all((wok(z)==0) for z in range(gN(1)+3))
def xN(m: Nat) -> Nat: ...
def xA(m: Nat, i: Nat) -> Real: ...
def xB(m: Nat, i: Nat) -> Real: ...
def nx(m: Nat) -> Nat:
    return xN(m)+1
@table(4,nx(0))
def xa(m: Nat, i: Nat) -> Real:
    return ps(xA(m,i))
@table(4,nx(0))
def xc(m: Nat, i: Nat) -> Real:
    return 1/sqrt(im(m,2*xa(m,i),2*xB(m,i)))
def xo(m: Nat, i: Nat, a: Real, b: Real) -> Real:
    return xc(m,i)*im(m,xa(m,i)+a,xB(m,i)+b)
def xk(m: Nat, i: Nat, a: Real, b: Real) -> Real:
    return xc(m,i)*ik(m,a,b,xa(m,i),xB(m,i))
@table(4,nx(0),nx(0))
def mS(m: Nat, i: Nat, j: Nat) -> Real:
    return xc(m,j)*xo(m,i,xa(m,j),xB(m,j))
@table(4,nx(0),nx(0))
def mK(m: Nat, i: Nat, j: Nat) -> Real:
    return xc(m,j)*xk(m,i,xa(m,j),xB(m,j))
@table(4,nx(0),nx(0))
def mL(m: Nat, i: Nat, j: Nat) -> Real:
    return nl(m,xa(m,i),xa(m,j),(xB(m,i)/xa(m,i)-xB(m,j)/xa(m,j))**2)*mS(m,i,j)
@table(nx(0),nx(0),4)
def mV(i: Nat, j: Nat, m: Nat) -> Real:
    return xc(m,j)*sum((vc(k)*xo(m,i,ve(k)+xa(m,j),vB(k)+xB(m,j))) for k in range(sz(2))) if i<nx(m) and j<nx(m) else 0.0
@table(nx(0),nx(0),4)
def mW(i: Nat, j: Nat, m: Nat) -> Real:
    return xc(m,j)*sum((vc(k)*xk(m,i,ve(k)+xa(m,j),vB(k)+xB(m,j))) for k in range(sz(2))) if i<nx(m) and j<nx(m) else 0.0
def tw(i: Nat, j: Nat) -> Real:
    return 1.0 if i==j else 2.0
@table(sz(2),sz(2))
def v2(k: Nat, l: Nat) -> Real:
    return tw(k,l)*vc(k)*vc(l)
def vv(m: Nat, a: Real, b: Real) -> Real:
    return sum((sum((v2(k,l)*im(m,ve(k)+ve(l)+a,vB(k)+vB(l)+b)) for l in range(k+1))) for k in range(sz(2)))
def aM(t: Nat) -> Nat: ...
def aP(t: Nat) -> Real: ...
def aQ(t: Nat) -> Real: ...
def aX(m: Nat, i: Nat, j: Nat) -> Nat: ...
def ia(a: Real) -> Real:
    return 1/(4*a)
def ipf(m: Nat, a: Real) -> Real:
    return cm(m)/(a**(m+1)*sqrt(a))
@table(sz(7),sz(8),sz(8))
def vI(t: Nat, c: Nat, d: Nat) -> Real:
    return ia(ps(vA(c))+ps(vA(d))+(aP(t)+aQ(t)))
@table(sz(7),sz(2),sz(2))
def vG(t: Nat, k: Nat, l: Nat) -> Real:
    return v2(k,l)*im(aM(t),ve(k)+ve(l)+(aP(t)+aQ(t)),vB(k)+vB(l)) if l<k+1 else 0.0
def vF(t: Nat, b: Real) -> Real:
    @table(sz(2))
    def w(k: Nat) -> Real:
        return 2*b*vB(k)+b*b/2
    @table(sz(2),sz(8))
    def e(k: Nat, c: Nat) -> Real:
        return exp(w(k)*vI(t,vK(k),c))
    return sum((sum((vG(t,k,l)*e(k,vK(l))*e(l,vK(k))) for l in range(k+1))) for k in range(sz(2)))
def vH(t: Nat, m: Nat, a: Real, b: Real) -> Real:
    return vF(t,b) if aM(t)==m and aP(t)+aQ(t)==a else vv(m,a,b)
@table(nx(0),nx(0),4)
def mU0(j: Nat, i: Nat, m: Nat) -> Real:
    return xc(m,i)*xc(m,j)*vH(aX(m,i,j),m,xa(m,i)+xa(m,j),xB(m,i)+xB(m,j)) if i<nx(m) and j<=i else 0.0
def mU(m: Nat, i: Nat, j: Nat) -> Real:
    return mU0(j,i,m) if j<=i else mU0(i,j,m)
def nM(m: Nat) -> Nat: ...
def iO(m: Nat, k: Nat) -> Nat: ...
def eM(m: Nat, i: Nat) -> Nat: ...
def eI(m: Nat, i: Nat, e: Nat) -> Nat: ...
def eA(m: Nat, i: Nat, e: Nat) -> Real: ...
def eB(m: Nat, i: Nat, e: Nat) -> Real: ...
def eC(m: Nat, k: Nat, e: Nat) -> Real: ...
def pO(m: Nat, i: Nat, e: Nat) -> Nat: ...
def pE(m: Nat, i: Nat, p: Nat) -> Nat: ...
def pC(m: Nat, i: Nat, p: Nat) -> Nat: ...
def oI(i: Nat, j: Nat) -> Nat: ...
def oC(i: Nat, j: Nat) -> Real: ...
def gM(m: Nat, i: Nat) -> Nat: ...
def gI(m: Nat, i: Nat, j: Nat) -> Nat: ...
def gC(m: Nat, k: Nat, j: Nat) -> Real: ...
def gH(m: Nat, k: Nat, x: Nat) -> Real: ...
def gF(m: Nat, k: Nat, x: Nat) -> Real: ...
def gR(m: Nat, i: Nat, x: Nat) -> Real: ...
def gL(m: Nat, k: Nat) -> Real: ...
def gV(m: Nat, k: Nat) -> Real: ...
def yN(m: Nat) -> Nat: ...
def yC(m: Nat, k: Nat, x: Nat) -> Real: ...
@table(4,9,sz(3))
def ea(m: Nat, i: Nat, e: Nat) -> Real:
    return ps(eA(m,i,e))
@table(4,nM(0),sz(3))
def ec(m: Nat, k: Nat, e: Nat) -> Real:
    return eC(m,k,e)*nt(ea(m,iO(m,k),e),eB(m,iO(m,k),e))
def eg(m: Nat, k: Nat, l: Nat) -> Real:
    return sum((ec(m,k,e)*sum(((im(m,ea(m,iO(m,k),e)+ea(m,iO(m,l),f),eB(m,iO(m,k),e)+eB(m,iO(m,l),f)) if eI(m,iO(m,k),e)==eI(m,iO(m,l),f) else 0.0)*ec(m,l,f)) for f in range(eM(m,iO(m,l))))) for e in range(eM(m,iO(m,k))))
assert all((psd(nM(m),lambda k,l: dl(k,l)-eg(m,k,l)) and all((iO(m,k)<9) for k in range(nM(m)))) for m in range(4))
assert all((all((pO(m,i,0)==0 and all((eI(m,i,e)<sz(1) and pO(m,i,e+1)==pO(m,i,e)+cN(eI(m,i,e)) and all((pE(m,i,pO(m,i,e)+j)==e and pC(m,i,pO(m,i,e)+j)==j) for j in range(cN(eI(m,i,e))))) for e in range(eM(m,i)))) for i in range(9))) for m in range(4))
def fn(m: Nat, i: Nat) -> Nat:
    return pO(m,i,eM(m,i))
@table(4,9,sz(4))
def fa(m: Nat, i: Nat, p: Nat) -> Real:
    e=pE(m,i,p)
    n=eI(m,i,e)
    return ca(n,pC(m,i,p))+ea(m,i,e)*cl(n,ea(m,i,e))
@table(4,9,sz(4))
def fb(m: Nat, i: Nat, p: Nat) -> Real:
    e=pE(m,i,p)
    n=eI(m,i,e)
    return cB(n,pC(m,i,p))+eB(m,i,e)*cl(n,ea(m,i,e))
@table(4,nM(0),sz(4))
def fc(m: Nat, k: Nat, p: Nat) -> Real:
    i=iO(m,k)
    e=pE(m,i,p)
    n=eI(m,i,e)
    return ec(m,k,e)*(cc(n,pC(m,i,p))*cf(m,n,ea(m,i,e),eB(m,i,e)))
def oi(i: Nat, j: Nat) -> Nat:
    return oI(i,j)%nx(0)
def gi(m: Nat, i: Nat, j: Nat) -> Nat:
    return gI(m,i,j)%nx(m)
@table(9)
def onr(i: Nat) -> Real:
    return sum((oC(i,j)*sum((mS(0,oi(i,j),oi(i,l))*oC(i,l)) for l in range(28))) for j in range(28))
@table(9,28)
def oc(i: Nat, j: Nat) -> Real:
    return 1/sqrt(onr(i))*oC(i,j)
@table(9,nx(0))
def ox(i: Nat, x: Nat) -> Real:
    return sum((oc(i,j) if oi(i,j)==x else 0.0) for j in range(28))
@table(4,nM(0),nx(0))
def gg(m: Nat, k: Nat, x: Nat) -> Real:
    return sum((gC(m,k,j) if gi(m,iO(m,k),j)==x else 0.0) for j in range(gM(m,iO(m,k))))
@table(9,28,28)
def o2(i: Nat, j: Nat, l: Nat) -> Real:
    return tw(j,l)*(oc(i,j)*xc(0,oi(i,j)))*(oc(i,l)*xc(0,oi(i,l)))
@table(9,28,28)
def o2a(i: Nat, j: Nat, l: Nat) -> Real:
    return xa(0,oi(i,j))+xa(0,oi(i,l))
@table(9,28,28)
def o2b(i: Nat, j: Nat, l: Nat) -> Real:
    return xB(0,oi(i,j))+xB(0,oi(i,l))
def oo(m: Nat, i: Nat, a: Real, b: Real) -> Real:
    return sum((sum((o2(i,j,l)*im(m,o2a(i,j,l)+a,o2b(i,j,l)+b)) for l in range(j+1))) for j in range(28))
def hN(m: Nat, i: Nat) -> Nat: ...
def hP(m: Nat, i: Nat, c: Nat) -> Real: ...
def hQ(m: Nat, i: Nat, c: Nat) -> Real: ...
def hK(m: Nat, i: Nat, j: Nat, l: Nat) -> Nat: ...
@table(9)
def ook(i: Nat) -> Nat:
    return 1 if all((all((hP(4,i,hK(4,i,j,l))+hQ(4,i,hK(4,i,j,l))==o2a(i,j,l)) for l in range(j+1))) for j in range(28)) else 0
def oof(m: Nat, i: Nat, a: Real, b: Real) -> Real:
    @table(hN(4,i))
    def u(c: Nat) -> Real:
        return ia(hP(4,i,c)+hQ(4,i,c)+a)
    @table(hN(4,i))
    def v(c: Nat) -> Real:
        return ipf(m,hP(4,i,c)+hQ(4,i,c)+a)
    return sum((sum((o2(i,j,l)*(v(hK(4,i,j,l))*exp((o2b(i,j,l)+b)**2*u(hK(4,i,j,l))))) for l in range(j+1))) for j in range(28)) if ook(i)==1 else oo(m,i,a,b)
@table(sz(4),sz(4),4,9)
def ft(q: Nat, p: Nat, m: Nat, i: Nat) -> Real:
    return oof(m,i,fa(m,i,p)+fa(m,i,q),fb(m,i,p)+fb(m,i,q)) if p<fn(m,i) and q<=p else 0.0
@table(nx(0),4,9,sz(4))
def fx(x: Nat, m: Nat, i: Nat, p: Nat) -> Real:
    return sum((oc(i,j)*xc(0,oi(i,j))*xo(m,x,xa(0,oi(i,j))+fa(m,i,p),xB(0,oi(i,j))+fb(m,i,p))) for j in range(28)) if x<nx(m) and p<fn(m,i) else 0.0
def fe(m: Nat, k: Nat) -> Real:
    i=iO(m,k)
    return sum((sum((tw(p,q)*fc(m,k,p)*fc(m,k,q)*ft(q,p,m,i)) for q in range(p+1))) for p in range(fn(m,i)))-2*sum((gF(m,k,x)*sum((fx(x,m,i,p)*fc(m,k,p)) for p in range(fn(m,i)))) for x in range(nx(m)))+sum((gF(m,k,x)*sum((mS(m,x,y)*gF(m,k,y)) for y in range(nx(m)))) for x in range(nx(m)))
def n2(m: Nat, k: Nat) -> Real:
    return sum((gg(m,k,x)*sum((mS(m,x,y)*gg(m,k,y)) for y in range(nx(m)))) for x in range(nx(m)))
def n1(m: Nat, k: Nat) -> Real:
    return sum(((gg(m,k,x)-gH(m,k,x))*sum((mS(m,x,y)*(gg(m,k,y)-gH(m,k,y))) for y in range(nx(m)))) for x in range(nx(m)))
@table(nM(0),4)
def mc(k: Nat, m: Nat) -> Real:
    return n2(m,k)*(1+n1(m,k)/ps(gL(m,k))/2+1/ps(gV(m,k))/2)+2*ps(gL(m,k))+2*sqrt(fe(m,k)*n2(m,k)) if k<nM(m) else 0.0
@table(4,9,sz(4),34)
def rc(m: Nat, i: Nat, p: Nat, j: Nat) -> Real:
    return sum((dl(iO(m,k),i)*(fc(m,k,p)*(gC(m,k,j)*xc(m,gi(m,i,j))))) for k in range(nM(m)))
@table(4,9,sz(4),34)
def ra(m: Nat, i: Nat, p: Nat, j: Nat) -> Real:
    return fa(m,i,p)+xa(m,gi(m,i,j))
@table(4,9,sz(4),34)
def rb(m: Nat, i: Nat, p: Nat, j: Nat) -> Real:
    return fb(m,i,p)+xB(m,gi(m,i,j))
@table(4,9)
def rok(m: Nat, i: Nat) -> Nat:
    return 1 if all((all((hP(m,i,hK(m,i,j,l))+hQ(m,i,hK(m,i,j,l))==xa(m,gi(m,i,j))+xa(m,gi(m,i,l))) for l in range(gM(m,i)))) for j in range(gM(m,i))) else 0
def rtf(q: Nat, p: Nat, m: Nat, i: Nat) -> Real:
    @table(hN(m,i))
    def u(c: Nat) -> Real:
        return ia(hP(m,i,c)+hQ(m,i,c)+(fa(m,i,p)+fa(m,i,q)))
    @table(hN(m,i))
    def v(c: Nat) -> Real:
        return ipf(m+m,hP(m,i,c)+hQ(m,i,c)+(fa(m,i,p)+fa(m,i,q)))
    @table(gM(m,i),gM(m,i))
    def t(j: Nat, l: Nat) -> Real:
        return v(hK(m,i,j,l))*exp((rb(m,i,p,j)+rb(m,i,q,l))**2*u(hK(m,i,j,l))) if l<=j else 0.0
    return sum((rc(m,i,p,j)*sum(((t(j,l) if l<=j else t(l,j))*rc(m,i,q,l)) for l in range(gM(m,i)))) for j in range(gM(m,i))) if rok(m,i)==1 else sum((rc(m,i,p,j)*sum((im(m+m,ra(m,i,p,j)+ra(m,i,q,l),rb(m,i,p,j)+rb(m,i,q,l))*rc(m,i,q,l)) for l in range(gM(m,i)))) for j in range(gM(m,i)))
@table(sz(4),sz(4),4,9)
def rt(q: Nat, p: Nat, m: Nat, i: Nat) -> Real:
    return rtf(q,p,m,i) if p<fn(m,i) and q<=p else 0.0
@table(nx(0),4,9)
def rx(x: Nat, m: Nat, i: Nat) -> Real:
    return sum((sum((rc(m,i,p,j)*(xc(0,x)*im(m,xa(0,x)+ra(m,i,p,j),xB(0,x)+rb(m,i,p,j)))) for j in range(gM(m,i)))) for p in range(fn(m,i)))
@table(9,4)
def rer(i: Nat, m: Nat) -> Real:
    return sum((sum((tw(p,q)*rt(q,p,m,i)) for q in range(p+1))) for p in range(fn(m,i)))-2*sum((gR(m,i,x)*rx(x,m,i)) for x in range(nx(0)))+sum((gR(m,i,x)*sum((mS(0,x,y)*gR(m,i,y)) for y in range(nx(0)))) for x in range(nx(0)))
def mF0(x: Nat, y: Nat) -> Real:
    return sum((sum((gR((h+1)//2,i,x)*ox(i,y)) for i in range(9))+sum((ps(gL((h+1)//2,k))*(ox(iO((h+1)//2,k),x)*ox(iO((h+1)//2,k),y))) for k in range(nM((h+1)//2)))) for h in range(7))
@table(nx(0),nx(0),4)
def mF(x: Nat, y: Nat, m: Nat) -> Real:
    return dl(m,0)*mF0(x,y)+(sum((yC(m,k,x)*yC(m,k,y)) for k in range(yN(m)))-sum((gF(m,k,x)*gg(m,k,y)+ps(gV(m,k))*(gH(m,k,x)*gH(m,k,y))) for k in range(nM(m))))
def cost(m: Nat) -> Real:
    return sum((mc(k,m)) for k in range(nM(m)))+sum((2*sqrt(rer(i,m))) for i in range(9))+sum((2*sum((yC(m,k,x)*sum((mS(m,x,y)*yC(m,k,y)) for y in range(nx(m)))) for x in range(nx(m)))) for k in range(yN(m)))
def e00(u: Nat) -> Real:
    return sum((sum((uc(n,j)*sum((im(0,ua(n,j)+ua(n,l),uB(n,j)+uB(n,l))*uc(n,l)) for l in range(uN(n)))) for j in range(uN(n)))) for n in range(sz(1)))
def qU(j: Nat) -> Real: ...
def qA(j: Nat, k: Nat) -> Real: ...
def qX(j: Nat, d: Nat) -> Real: ...
def qN(j: Nat) -> Nat: ...
def qC(j: Nat, k: Nat) -> Real: ...
def dN(m: Nat) -> Nat: ...
def dC(m: Nat, l: Nat, i: Nat) -> Real: ...
@table(sz(5),sz(6))
def qa(j: Nat, k: Nat) -> Real:
    return ps(qA(j,k))
@table(sz(5),sz(6),3)
def qb(j: Nat, k: Nat, d: Nat) -> Real:
    return 2*qa(j,k)*qX(j,d)
def qn(j: Nat, k: Nat) -> Real:
    return exp(-qa(j,k)*(qX(j,0)**2+qX(j,1)**2+qX(j,2)**2))
@table(sz(5))
def qu(j: Nat) -> Real:
    return abs(qU(j)*qn(j,0))
@table(sz(5),sz(6))
def qc(j: Nat, k: Nat) -> Real:
    return qC(j,k)*qn(j,k)
def i0(a: Real, s: Real) -> Real:
    return cm(0)*exp(s/(4*a))/(a*sqrt(a))
@table(sz(5))
def qs(j: Nat) -> Real:
    return sqrt(qu(j)/i0(qa(j,0),qb(j,0,0)**2+qb(j,0,1)**2+qb(j,0,2)**2))
def tn(y: Nat) -> Nat:
    return sz(2) if y==0 else sz(5)
def ta(y: Nat, j: Nat) -> Real:
    return ve(j) if y==0 else qa(j,0)
def tb(y: Nat, j: Nat, d: Nat) -> Real:
    return (vB(j) if d==2 else 0.0) if y==0 else qb(j,0,d)
def tc(y: Nat, j: Nat) -> Real:
    return vc(j) if y==0 else qu(j) if y==1 else -(qu(j)*(pi**2/(16*qa(j,0))))
@table(gN(4)+3,3,3,sz(5))
def tg(n: Nat, d: Nat, y: Nat, j: Nat) -> Real:
    return gb(d+2,n,ta(y,j),tb(y,j,d),tc(y,j)) if j<tn(y) else 0.0
def tG(y: Nat) -> Nat: ...
def tO(y: Nat, g: Nat) -> Nat: ...
def tL(y: Nat, g: Nat) -> Nat: ...
@table(gN(4)+3,3,max(tG(0),tG(1)))
def tgz(c: Nat, y: Nat, g: Nat) -> Real:
    return tg(c,2,y,tO(y,g)) if g<tG(y) else 0.0
def tok(a: Nat, b: Nat) -> Nat:
    @table(3,sz(5))
    def tz(y: Nat, j: Nat) -> Real:
        return tc(y,j)*tg(a,0,y,j)*tg(b,1,y,j) if j<tn(y) else 0.0
    @table(3,sz(5))
    def tzz(y: Nat, g: Nat) -> Real:
        return sum((tz(y,tO(y,g)+j)) for j in range(tL(y,g)))
    def tf(y: Nat, c: Nat) -> Real:
        return sum((tzz(y,g)*tgz(c,y,g)) for g in range(tG(y)))
    return sum((vi(-pa(1),tf(0,c)+tf(1,c))+vi(-pa(2),tf(2,c))) for c in range(gN(4)+3))
assert all((all((tok(a,b)==0) for b in range(gN(3)+3))) for a in range(gN(2)+3)) and all((tO(y,0)==0 and tO(y,tG(y))==tn(y) and all((tO(y,g+1)==tO(y,g)+tL(y,g) and all((tO(y,g)+j<tn(y) and ta(y,tO(y,g)+j)==ta(y,tO(y,g)) and tb(y,tO(y,g)+j,2)==tb(y,tO(y,g),2) and 0<tc(y,tO(y,g)+j)*tc(y,tO(y,g))) for j in range(tL(y,g)))) for g in range(tG(y)))) for y in range(3))
@table(12)
def pp(i: Nat) -> Real:
    return ps(pa(i))
@table(12)
def pv(i: Nat) -> Real:
    return 1/pp(i)
def qo(i: Nat, k: Nat, j: Nat, l: Nat) -> Real:
    return i0(qa(i,k)+qa(j,l),(qb(i,k,0)+qb(j,l,0))**2+(qb(i,k,1)+qb(j,l,1))**2+(qb(i,k,2)+qb(j,l,2))**2)
@table(sz(5),sz(5))
def qd(i: Nat, j: Nat) -> Real:
    return (2*qX(i,0)-2*qX(j,0))**2+(2*qX(i,1)-2*qX(j,1))**2+(2*qX(i,2)-2*qX(j,2))**2
def qk(i: Nat, j: Nat) -> Real:
    return qs(i)*sum((qc(j,l)*(nk(0,qa(i,0),qa(j,l),qd(i,j))*qo(i,0,j,l))) for l in range(qN(j)))
def qfs(i: Nat, k: Nat, j: Nat, l: Nat) -> Real:
    p=qa(i,k)+qa(j,l)
    u=qa(i,k)*qa(j,l)/p
    x=u*qd(i,j)
    return u*(pv(3)*(6-x)+pv(4)*u*(60+x*(x-20)))*exp(-0.25*x)/(p*sqrt(p))
@table(sz(5),sz(5))
def qg(j: Nat, i: Nat) -> Real:
    return sum((cm(0)*qC(i,k)*sum((qfs(i,k,j,l)*qC(j,l)) for l in range(qN(j)))) for k in range(qN(i)))+pv(4)*(qs(i)*qs(j)*qo(i,0,j,0)-qk(i,j)-qk(j,i)) if j<=i else 0.0
def ph(h: Nat, x: Real, y: Real) -> Real:
    return 1.0 if h==0 else sqrt(2.0)*(x if h==1 else y if h==2 else x**2-y**2 if h==3 else 2*x*y if h==4 else x**3-3*x*y**2 if h==5 else 3*x**2*y-y**3)
def qh(h: Nat, a: Real, d: Real, j: Nat, k: Nat) -> Real:
    s=a+qa(j,k)
    return ph(h,qb(j,k,0)/(2*s),qb(j,k,1)/(2*s))*nk((h+1)//2,a,qa(j,k),(2*qX(j,0))**2+(2*qX(j,1))**2+(d/a-2*qX(j,2))**2)*i0(s,qb(j,k,0)**2+qb(j,k,1)**2+(d+qb(j,k,2))**2)
@table(sz(5),7,nx(0))
def qx(j: Nat, h: Nat, i: Nat) -> Real:
    m=(h+1)//2
    return sum((qc(j,k)*(xc(m,i)*qh(h,xa(m,i),xB(m,i),j,k))) for k in range(qN(j))) if i<nx(m) else 0.0
@table(sz(5),7,dN(0))
def qv(j: Nat, h: Nat, l: Nat) -> Real:
    m=(h+1)//2
    return sum((dC(m,l,i)*qx(j,h,i)) for i in range(nx(m)))
@table(sz(5),sz(5))
def qm(i: Nat, j: Nat) -> Real:
    return dl(i,j)-(qg(j,i) if j<=i else qg(i,j))+(pv(3)-pv(5))*sum((sum((qv(i,h,l)*qv(j,h,l)) for l in range(dN((h+1)//2)))) for h in range(7))
assert psd(sz(5),lambda i,j: qm(i,j))
@table(dN(0),4,nx(0))
def dk(l: Nat, m: Nat, i: Nat) -> Real:
    return sum((mK(m,i,j)*dC(m,l,j)) for j in range(nx(m)))
assert all((psd(dN(m),lambda k,l: dl(k,l)-sum((dC(m,k,i)*dk(l,m,i)) for i in range(nx(m))))) for m in range(4))
def zD(i: Nat) -> Real: ...
def zO(m: Nat) -> Nat: ...
def zz(m: Nat, y: Nat, i: Nat, a: Nat) -> Real:
    return zD(zO(m)+(y*2*nx(m)+a)*nx(m)+i)
def z0(m: Nat, i: Nat, a: Nat) -> Real:
    return (pa(2)+pp(3))*(2*dl(nx(m)+i,a)-sum((mK(m,i,j)*zz(m,0,j,a)) for j in range(nx(m))))+(pa(1)+pp(4))*(2*dl(i,a)-sum((mS(m,i,j)*zz(m,0,j,a)) for j in range(nx(m))))-sum((mV(i,j,m)*zz(m,0,j,a)) for j in range(nx(m)))-pv(7)*sum((mU(m,i,j)*zz(m,0,j,a)) for j in range(nx(m)))
def z1(m: Nat, i: Nat, a: Nat) -> Real:
    return pp(6)*(2*dl(nx(m)+i,a)-sum((mK(m,i,j)*zz(m,1,j,a)) for j in range(nx(m))))
def z2(m: Nat, i: Nat, a: Nat) -> Real:
    return 2*dl(i,a)+pv(7)*(2*sum((mV(i,j,m)*zz(m,0,j,a)) for j in range(nx(m)))-sum((mS(m,i,j)*zz(m,2,j,a)) for j in range(nx(m))))
def z3(m: Nat, i: Nat, a: Nat) -> Real:
    return 2*dl(nx(m)+i,a)+pv(7)*(2*sum((mW(i,j,m)*zz(m,0,j,a)) for j in range(nx(m)))-2*sum((mK(m,i,j)*zz(m,2,j,a)) for j in range(nx(m)))-sum((mL(m,i,j)*zz(m,3,j,a)) for j in range(nx(m))))
def z4(m: Nat, i: Nat, a: Nat) -> Real:
    return sum((mF(i,j,m)*dl(j,a)) for j in range(nx(m)))
def z5(m: Nat, i: Nat, a: Nat) -> Real:
    return dl(nx(m)+i,a)-sum((mK(m,i,j)*zz(m,0,j,a)) for j in range(nx(m)))
@table(2*nx(0),4,6,nx(0))
def zt(a: Nat, m: Nat, y: Nat, i: Nat) -> Real:
    return (z0(m,i,a) if y==0 else z1(m,i,a) if y==1 else z2(m,i,a) if y==2 else z3(m,i,a) if y==3 else z4(m,i,a) if y==4 else z5(m,i,a)) if a<2*nx(m) and i<nx(m) else 0.0
@table(2*nx(0),4,dN(0))
def zd(a: Nat, m: Nat, l: Nat) -> Real:
    return sum((dC(m,l,i)*zt(a,m,5,i)) for i in range(nx(m)))
assert all((psd(2*nx(m),lambda a,b: sum((sum((zz(m,y,i,a)*zt(b,m,y,i)) for i in range(nx(m)))) for y in range(4))+sum((dl(i,a)*zt(b,m,4,i)) for i in range(nx(m)))-pp(5)*sum((zd(a,m,l)*zd(b,m,l)) for l in range(dN(m))))) for m in range(4))
assert pa(2)+pp(3)+pp(6)+76*ps(kE(0))<=0.5
def low(u: Nat) -> Real:
    return enn(0)-e00(0)/2+19*(pa(0)-19*kC(0)-(pa(1)+pp(4)+pp(7)))-sum((cost((h+1)//2)) for h in range(7))
def bN(m: Nat) -> Nat: ...
def bA(p: Nat) -> Real: ...
def bB(p: Nat) -> Real: ...
def bC(o: Nat, p: Nat) -> Real: ...
def sN(y: Nat) -> Nat: ...
def sP(y: Nat, k: Nat) -> Nat: ...
def sQ(y: Nat, k: Nat) -> Nat: ...
def sI(m: Nat, n: Nat, p: Nat, q: Nat) -> Nat: ...
def om(o: Nat) -> Nat:
    return 1 if o==9 else 0
@table(bN(0))
def ba(p: Nat) -> Real:
    return ps(bA(p))
@table(2,bN(0),bN(0))
def bs(m: Nat, p: Nat, q: Nat) -> Real:
    return im(m,ba(p)+ba(q),bB(p)+bB(q))
@table(10,bN(0))
def br(o: Nat, p: Nat) -> Real:
    return bC(o,p)*nt(ba(p),bB(p))
@table(10,bN(0))
def bg(o: Nat, p: Nat) -> Real:
    return br(o,p)-sum((0.0 if o==9 else sum((br(o,r)*sum((bs(0,r,s)*bg(j,s)) for s in range(bN(0)))) for r in range(bN(0)))/sum((bg(j,r)*sum((bs(0,r,s)*bg(j,s)) for s in range(bN(0)))) for r in range(bN(0)))*bg(j,p)) for j in range(o))
@table(10)
def bn(o: Nat) -> Real:
    return sum((bg(o,r)*sum((bs(om(o),r,s)*bg(o,s)) for s in range(bN(om(o))))) for r in range(bN(om(o))))
@table(10,bN(0))
def bc(o: Nat, p: Nat) -> Real:
    return 1/sqrt(bn(o))*bg(o,p)
@table(bN(0),bN(0),2)
def bv(p: Nat, q: Nat, m: Nat) -> Real:
    return sum((sum((nuc(3,n,j)*im(m,ka(3,j)+ba(p)+ba(q),2*ka(3,j)*zp(n)+bB(p)+bB(q))) for j in range(kn(3)))) for n in range(5))
@table(10)
def bt(o: Nat) -> Real:
    return sum((bc(o,p)*sum((ik(om(o),ba(p),bB(p),ba(q),bB(q))*bc(o,q)) for q in range(bN(om(o))))) for p in range(bN(om(o))))
@table(10)
def bw(o: Nat) -> Real:
    return sum((bc(o,p)*sum((bv(p,q,om(o))*bc(o,q)) for q in range(bN(om(o))))) for p in range(bN(om(o))))
assert all((0<bn(o)) for o in range(10)) and all((0<onr(i)) for i in range(9))
assert all((all((all((all((sI(m,n,p,q)<sN(m+n) and (sP(m+n,sI(m,n,p,q))==p and sQ(m+n,sI(m,n,p,q))==q or sP(m+n,sI(m,n,p,q))==q and sQ(m+n,sI(m,n,p,q))==p)) for q in range(bN(n)))) for p in range(bN(m)))) for n in range(2))) for m in range(2))
@table(10,10,sN(0))
def sd(a: Nat, b: Nat, k: Nat) -> Real:
    return sum((sum((bc(a,p)*bc(b,q) if sI(om(a),om(b),p,q)==k else 0.0) for q in range(bN(om(b))))) for p in range(bN(om(a))))
@table(3,sN(0))
def sa(y: Nat, k: Nat) -> Real:
    return ba(sP(y,k))+ba(sQ(y,k))
@table(3,sN(0))
def sb(y: Nat, k: Nat) -> Real:
    return bB(sP(y,k))+bB(sQ(y,k))
def k1(y: Nat) -> Nat:
    return y if y<3 else 0 if y==4 else 2
def k2(y: Nat) -> Nat:
    return y if y<3 else 0 if y==5 else 2
def sf(y: Nat, l: Real, v: Real, w: Real) -> Real:
    return 1.0 if y==0 else 2*l*v if y==1 else 4*(3*l**2*v**2+v*w) if y==2 else 4*l**2*v**2 if y==3 else 2*(l**2*v+w) if y==4 else 2*v
@table(3,sN(0),kn(1))
def sl(y: Nat, k: Nat, j: Nat) -> Real:
    return ka(1,j)/(sa(y,k)+ka(1,j))
@table(3,sN(0),kn(1))
def sm(y: Nat, k: Nat, j: Nat) -> Real:
    return im(0,sa(y,k)+ka(1,j),sb(y,k))
def se(y: Nat, k: Nat, n: Nat, j: Nat) -> Real:
    u=k2(y)
    l=sl(u,n,j)
    a=sa(k1(y),k)+sa(u,n)*l
    return sf(y,l,1/(2*a),1/(2*(sa(u,n)+ka(1,j))))*sm(u,n,j)*im(0,a,sb(k1(y),k)+sb(u,n)*l)
@table(sN(0),sN(0))
def sty(k: Nat, n: Nat) -> Real:
    return sum((kw(1,j)*se(0,k,n,j)) for j in range(kn(1))) if k<=n else 0.0
def stf(k: Nat, y: Nat, n: Nat) -> Real:
    return (sty(k,n) if k<=n else sty(n,k)) if y==0 else sum((kw(1,j)*se(y,k,n,j)) for j in range(kn(1)))
@table(sN(0),6,sN(0))
def st(k: Nat, y: Nat, n: Nat) -> Real:
    return stf(k,y,n) if k<sN(k1(y)) and n<sN(k2(y)) else 0.0
def sj(y: Nat, a: Nat, b: Nat, c: Nat, d: Nat) -> Real:
    return sum((sd(a,b,k)*sum((st(k,y,n)*sd(c,d,n)) for n in range(sN(k2(y))))) for k in range(sN(k1(y))))
@table(10,10)
def bj(a: Nat, b: Nat) -> Real:
    return sj((2 if b==9 else 5) if a==9 else (4 if b==9 else 0),a,a,b,b)
@table(10,10)
def bk(a: Nat, b: Nat) -> Real:
    return sj(om(a)+om(b),a,b,b,a)
def row(a: Nat) -> Nat:
    return a if a<8 else 9 if a==8 else 8 if a==9 else a-10 if a<18 else 9
def upp(u: Nat) -> Real:
    return enn(0)+171*kC(1)+(0.5+76*ps(kE(1)))*sum((bt(row(a))) for a in range(19))+sum((bw(row(a))) for a in range(19))+sum((sum((0.0 if a==b else bj(row(a),row(b))-(bk(row(a),row(b)) if a//10==b//10 else 0.0)) for b in range(19))) for a in range(19))/2-sj(3,9,9,9,9)
assert -90.046<=show(low(0)) and show(upp(0))<-81.600
```

## Proof

Comments that start with `-->` or `/->` are Lean's own output: what is new in the first goal and its hypotheses before the next tactic, apart from very long entries. In them, … is a subterm that hasn't changed since that goal or hypothesis was last shown.

```lean
set_option maxHeartbeats 1000000
set_option maxRecDepth 10000
noncomputable section
open MeasureTheory Finset Real
open scoped RealInnerProductSpace
section
variable {E F : Type} [NormedAddCommGroup E] [NormedSpace ℝ E] [NormedAddCommGroup F] [NormedSpace ℝ F] {f g : E → ℝ}
@[fun_prop] def Mo (f : E → ℝ) : Prop := Continuous f ∧ ∃ n C : ℝ, 0 ≤ n ∧ 0 ≤ C ∧ ∀ x, |f x| ≤ C * exp (n*‖x‖)
@[fun_prop] def De (f : E → ℝ) : Prop := Continuous f ∧ ∀ n : ℝ, 0 ≤ n → ∃ C, 0 ≤ C ∧ ∀ x, |f x| ≤ C * exp (-n*‖x‖)
lemma Mo.bdd (h : Continuous f) (C : ℝ) (b : ∀ x, |f x| ≤ C) : Mo f := ⟨h,0,C,le_rfl,(abs_nonneg _).trans (b 0),by simpa⟩
lemma De.bd (h : De f) : ∃ C, ∀ x, |f x| ≤ C := by
  obtain ⟨C,_,b⟩ := h.2 0 le_rfl; /-> C : ℝ;  left✝ : 0 ≤ C;  b : ∀ (x : E), |f x| ≤ C * rexp (-0 * ‖x‖) -/ exact ⟨C,by simpa using b⟩
lemma De.mo (h : De f) : Mo f := h.bd.elim (Mo.bdd h.1)
@[fun_prop] lemma Mo.const (c : ℝ) : Mo (fun _ : E => c) := .bdd continuous_const |c| (by simp)
@[fun_prop] lemma Mo.mul (a : Mo f) (b : Mo g) : Mo (fun x => f x*g x) := by
  obtain ⟨a,n,C,_,_,h⟩ := a; obtain ⟨b,m,D,_,_,k⟩ := b
  --> a : Continuous f;  n C : ℝ;  left✝³ : 0 ≤ n;  left✝² : 0 ≤ C
  --> h : ∀ (x : E), |f x| ≤ C * rexp (n * ‖x‖);  b : Continuous g;  m D : ℝ;  left✝¹ : 0 ≤ m
  --> left✝ : 0 ≤ D;  k : ∀ (x : E), |g x| ≤ D * rexp (m * ‖x‖)
  refine ⟨a.mul b,n+m,C*D,by positivity,by positivity,fun x => ?_⟩
  --> x : E  ⊢ |(fun x => f x * g x) x| ≤ C * D * rexp ((n + m) * ‖x‖)
  grw [abs_mul,h,k,add_mul,exp_add]; apply le_of_eq; /-> ⊢ C * rexp (n * ‖x‖) * (D * rexp (m * ‖x‖)) = C * D * (rexp (n * ‖x‖) * rexp (m * ‖x‖)) -/ ring
@[fun_prop] lemma Mo.add (a : Mo f) (b : Mo g) : Mo (fun x => f x+g x) := by
  obtain ⟨a,n,C,_,_,h⟩ := a; obtain ⟨b,m,D,_,_,k⟩ := b
  --> a : Continuous f;  n C : ℝ;  left✝³ : 0 ≤ n;  left✝² : 0 ≤ C
  --> h : ∀ (x : E), |f x| ≤ C * rexp (n * ‖x‖);  b : Continuous g;  m D : ℝ;  left✝¹ : 0 ≤ m
  --> left✝ : 0 ≤ D;  k : ∀ (x : E), |g x| ≤ D * rexp (m * ‖x‖)
  refine ⟨a.add b,n+m,C+D,by positivity,by positivity,fun x => ?_⟩
  --> x : E  ⊢ |(fun x => f x + g x) x| ≤ (C + D) * rexp ((n + m) * ‖x‖)
  grw [abs_add_le,h,k,add_mul C]; /-> ⊢ C * rexp (n * ‖x‖) + D * rexp (m * ‖x‖) ≤ C * rexp ((n + m) * ‖x‖) + D * rexp ((n + m) * ‖x‖) -/ gcongr <;> linarith
@[fun_prop] lemma Mo.neg (a : Mo f) : Mo (fun x => -f x) := by simpa using (Mo.const (-1)).mul a
@[fun_prop] lemma Mo.sub (a : Mo f) (b : Mo g) : Mo (fun x => f x-g x) := a.add b.neg
@[fun_prop] lemma Mo.pow (n : ℕ) (a : Mo f) : Mo (fun x => f x^n) := by
  induction n with
  --> ⊢ Mo fun x => f x ^ 0
  | zero => simpa using Mo.const 1
  --> h : Mo fun x => f x ^ n  ⊢ Mo fun x => f x ^ (n + 1)
  | succ n h => exact h.mul a
lemma Mo.lin (L : E →L[ℝ] ℝ) : Mo (fun x => L x) := ⟨L.continuous,1,‖L‖,by simp,by simp,fun x => (L.le_opNorm x).trans (by gcongr; /-> ⊢ ‖x‖ ≤ rexp (1 * ‖x‖) -/ linarith [add_one_le_exp (1*‖x‖)])⟩
lemma Mo.cp (a : Mo f) (L : F →L[ℝ] E) : Mo (fun x => f (L x)) := by
  obtain ⟨a,n,C,_,_,h⟩ := a
  --> a : Continuous f;  n C : ℝ;  left✝¹ : 0 ≤ n;  left✝ : 0 ≤ C
  --> h : ∀ (x : E), |f x| ≤ C * rexp (n * ‖x‖)
  refine ⟨by fun_prop,n*‖L‖,C,by positivity,by positivity,fun x => ?_⟩
  --> x : F  ⊢ |(fun x => f (L x)) x| ≤ C * rexp (n * ‖L‖ * ‖x‖)
  grw [h,L.le_opNorm,mul_assoc]
@[fun_prop] lemma De.mul (a : Mo f) (b : De g) : De (fun x => f x*g x) := by
  obtain ⟨a,n,C,_,_,h⟩ := a
  --> a : Continuous f;  n C : ℝ;  left✝¹ : 0 ≤ n;  left✝ : 0 ≤ C
  --> h : ∀ (x : E), |f x| ≤ C * rexp (n * ‖x‖)
  refine ⟨a.mul b.1,fun m _ => ?_⟩
  --> m : ℝ;  x✝ : 0 ≤ m  ⊢ ∃ C, 0 ≤ C ∧ ∀ (x : E), |(fun x => f x * g x) x| ≤ C * rexp (-m * ‖x‖)
  obtain ⟨D,_,k⟩ := b.2 (n+m) (by positivity)
  --> D : ℝ;  left✝ : 0 ≤ D;  k : ∀ (x : E), |g x| ≤ D * rexp (-(n + m) * ‖x‖)
  refine ⟨C*D,by positivity,fun x => ?_⟩
  --> x : E  ⊢ |(fun x => f x * g x) x| ≤ C * D * rexp (-m * ‖x‖)
  grw [abs_mul,h,k,mul_mul_mul_comm,←exp_add]; apply le_of_eq; /-> ⊢ C * D * rexp (n * ‖x‖ + -(n + m) * ‖x‖) = C * D * rexp (-m * ‖x‖) -/ ring_nf
@[fun_prop] lemma De.mul' (a : De f) (b : Mo g) : De (fun x => f x*g x) := by simpa [mul_comm] using De.mul b a
@[fun_prop] lemma De.add (a : De f) (b : De g) : De (fun x => f x+g x) := by
  refine ⟨a.1.add b.1,fun n hn => ?_⟩
  --> n : ℝ;  hn : 0 ≤ n  ⊢ ∃ C, 0 ≤ C ∧ ∀ (x : E), |(fun x => f x + g x) x| ≤ C * rexp (-n * ‖x‖)
  obtain ⟨C,_,h⟩ := a.2 n hn; obtain ⟨D,_,k⟩ := b.2 n hn
  --> C : ℝ;  left✝¹ : 0 ≤ C;  h : ∀ (x : E), |f x| ≤ C * rexp (-n * ‖x‖);  D : ℝ;  left✝ : 0 ≤ D
  --> k : ∀ (x : E), |g x| ≤ D * rexp (-n * ‖x‖)
  exact ⟨C+D,by positivity,fun x => by grw [abs_add_le,h,k,add_mul]⟩
@[fun_prop] lemma De.neg (a : De f) : De (fun x => -f x) := by simpa using De.mul (Mo.const (-1)) a
@[fun_prop] lemma De.sub (a : De f) (b : De g) : De (fun x => f x-g x) := a.add b.neg
@[fun_prop] lemma De.sq (a : De f) : De (fun x => f x^2) := by simpa [pow_two] using a.mul' a.mo
lemma De.zero : De (fun _ : E => 0) := ⟨continuous_const,fun _ _ => ⟨0,by simp⟩⟩
@[fun_prop] lemma De.sum {ι : Type} (s : Finset ι) {f : ι → E → ℝ} (h : ∀ i, De (f i)) : De (fun x => ∑ i ∈ s, f i x) := by
  induction s using Finset.cons_induction with
  --> ⊢ De fun x => ∑ i ∈ ∅, f i x
  | empty => exact De.zero
  --> a : ι;  h✝ : a ∉ s;  k : De fun x => ∑ i ∈ s, f i x  ⊢ De fun x => ∑ i ∈ cons a s h✝, f i x
  | cons a s _ k => simp only [sum_cons]; /-> ⊢ De fun x => f a x + ∑ i ∈ s, f i x -/ exact (h a).add k
@[fun_prop] lemma Mo.sum {ι : Type} (s : Finset ι) {f : ι → E → ℝ} (h : ∀ i, Mo (f i)) : Mo (fun x => ∑ i ∈ s, f i x) := by
  induction s using Finset.cons_induction with
  --> ⊢ Mo fun x => ∑ i ∈ ∅, f i x
  | empty => exact Mo.const 0
  --> a : ι;  h✝ : a ∉ s;  k : Mo fun x => ∑ i ∈ s, f i x  ⊢ Mo fun x => ∑ i ∈ cons a s h✝, f i x
  | cons a s _ k => simp only [sum_cons]; /-> ⊢ Mo fun x => f a x + ∑ i ∈ s, f i x -/ exact (h a).add k
lemma De.cs (a : Continuous f) (b : HasCompactSupport f) : De f := by
  refine ⟨a,fun n _ => ?_⟩
  --> n : ℝ;  x✝ : 0 ≤ n  ⊢ ∃ C, 0 ≤ C ∧ ∀ (x : E), |f x| ≤ C * rexp (-n * ‖x‖)
  obtain ⟨C,h⟩ := (b.mul_right (f' := fun x => exp (n*‖x‖))).exists_bound_of_continuous (by fun_prop)
  --> C : ℝ;  h : ∀ (x : E), ‖(f * fun x => rexp (n * ‖x‖)) x‖ ≤ C
  refine ⟨C,(norm_nonneg _).trans (h 0),fun x => ?_⟩
  --> x : E
  rw [neg_mul,exp_neg,le_mul_inv_iff₀ (exp_pos _)]; /-> ⊢ |f x| * rexp (n * ‖x‖) ≤ C -/ simpa using h x
lemma De.cp (a : De f) {p : F → E} (c : Continuous p) (h : ∀ x, ‖x‖ ≤ ‖p x‖) : De (fun x => f (p x)) := by
  refine ⟨a.1.comp c,fun n hn => ?_⟩
  --> n : ℝ;  hn : 0 ≤ n  ⊢ ∃ C, 0 ≤ C ∧ ∀ (x : F), |(fun x => f (p x)) x| ≤ C * rexp (-n * ‖x‖)
  obtain ⟨C,k,b⟩ := a.2 n hn
  --> C : ℝ;  k : 0 ≤ C;  b : ∀ (x : E), |f x| ≤ C * rexp (-n * ‖x‖)
  refine ⟨C,k,fun x => ?_⟩
  --> x : F
  grw [b]; simp only [neg_mul]; /-> ⊢ C * rexp (-(n * ‖p x‖)) ≤ C * rexp (-(n * ‖x‖)) -/ grw [←h]
lemma De.two {G : Type} [NormedAddCommGroup G] {g : F → ℝ} (a : De f) (b : De g) {p : G → E} {q : G → F} (c : Continuous p) (d : Continuous q) (h : ∀ x, ‖x‖ ≤ ‖p x‖+‖q x‖) : De (fun x => f (p x)*g (q x)) := by
  refine ⟨(a.1.comp c).mul (b.1.comp d),fun n hn => ?_⟩
  --> n : ℝ;  hn : 0 ≤ n  ⊢ ∃ C, 0 ≤ C ∧ ∀ (x : G), |(fun x => f (p x) * g (q x)) x| ≤ C * rexp (-n * ‖x‖)
  obtain ⟨C,_,a⟩ := a.2 n hn; obtain ⟨D,_,b⟩ := b.2 n hn
  --> C : ℝ;  left✝¹ : 0 ≤ C;  a : ∀ (x : E), |f x| ≤ C * rexp (-n * ‖x‖);  D : ℝ;  left✝ : 0 ≤ D
  --> b : ∀ (x : F), |g x| ≤ D * rexp (-n * ‖x‖)
  refine ⟨C*D,by positivity,fun x => ?_⟩
  --> x : G  ⊢ |(fun x => f (p x) * g (q x)) x| ≤ C * D * rexp (-n * ‖x‖)
  grw [abs_mul,a,b,mul_mul_mul_comm,←exp_add]; gcongr; /-> ⊢ -n * ‖p x‖ + -n * ‖q x‖ ≤ -n * ‖x‖ -/ nlinarith [h x]
variable (E) in
def DS : Submodule ℝ (E → ℝ) where
  carrier := {f | De f}
  add_mem' := De.add
  zero_mem' := De.zero
  smul_mem' c _ h := De.mul (.const c) h
variable (E) in
def HH : Type := DS E
instance : AddCommGroup (HH E) := inferInstanceAs (AddCommGroup (DS E))
instance : Module ℝ (HH E) := inferInstanceAs (Module ℝ (DS E))
@[coe] def HH.fn (u : HH E) (x : E) : ℝ := Subtype.val u x
instance : CoeFun (HH E) (fun _ => E → ℝ) := ⟨HH.fn⟩
def De.h (a : De f) : HH E := ⟨f,a⟩
def hmk (f : E → ℝ) (a : De f := by fun_prop) : HH E := ⟨f,a⟩
@[simp] lemma hmk_ap (a : De f) (x) : hmk f a x = f x := rfl
@[fun_prop] lemma HH.de (u : HH E) : De (fun x => u x) := Subtype.prop u
@[fun_prop] lemma HH.mo (u : HH E) : Mo (fun x => u x) := u.de.mo
@[fun_prop] lemma HH.co (u : HH E) : Continuous (fun x => u x) := u.de.1
@[ext] lemma HH.ext {u v : HH E} (h : ∀ x, u x=v x) : u=v := Subtype.ext (funext h)
@[simp] lemma HH.add (u v : HH E) (x) : (u+v) x=u x+v x := rfl
@[simp] lemma HH.sub (u v : HH E) (x) : (u-v) x=u x-v x := rfl
@[simp] lemma HH.neg (u : HH E) (x) : (-u) x= -u x := rfl
@[simp] lemma HH.zero (x) : (0:HH E) x=0 := rfl
@[simp] lemma HH.smul (c : ℝ) (u : HH E) (x) : (c•u) x=c*u x := rfl
@[simp] lemma HH.sum {ι : Type} (s : Finset ι) (u : ι → HH E) (x) : (∑ i ∈ s,u i) x=∑ i ∈ s,u i x := by
  induction s using Finset.cons_induction <;> simp only [sum_cons,sum_empty,HH.zero,HH.add, *]
def mu (f : E → ℝ) (h : Mo f := by fun_prop) : HH E →ₗ[ℝ] HH E where
  toFun u := hmk (fun x => f x*u x)
  map_add' u v := by ext; simp; /-> x✝ : E  ⊢ f x✝ * (↑u x✝ + ↑v x✝) = f x✝ * ↑u x✝ + f x✝ * ↑v x✝ -/ ring
  map_smul' u v := by ext; simp; /-> x✝ : E  ⊢ f x✝ * (u * ↑v x✝) = u * (f x✝ * ↑v x✝) -/ ring
@[simp] lemma mu_ap (h : Mo f) (u x) : mu f h u x=f x*u x := rfl
variable [FiniteDimensional ℝ E] [MeasureSpace E] [BorelSpace E] [(volume : Measure E).IsAddHaarMeasure]
lemma De.int (a : De f) : Integrable f := by
  obtain ⟨C,_,h⟩ := a.2 (Module.finrank ℝ E+1) (by positivity)
  --> C : ℝ;  left✝ : 0 ≤ C;  h : ∀ (x : E), |f x| ≤ C * rexp (-(↑(Module.finrank ℝ E) + 1) * ‖x‖)
  refine ((integrable_one_add_norm (lt_add_one (Module.finrank ℝ E:ℝ))).const_mul C).mono' a.1.aestronglyMeasurable (.of_forall fun x => (h x).trans ?_)
  --> x : E
  --> ⊢ C * rexp (-(↑(Module.finrank ℝ E) + 1) * ‖x‖) ≤ C * (1 + ‖x‖) ^ (-(↑(Module.finrank ℝ E) + 1))
  rw [rpow_def_of_pos (by positivity),mul_comm (log _),neg_mul,neg_mul]; gcongr
  --> ⊢ log (1 + ‖x‖) ≤ ‖x‖
  linarith [log_le_sub_one_of_pos (show 0<1+‖x‖ by positivity)]
lemma iadd (a : De f) (b : De g) : ∫ x,f x+g x=(∫ x,f x)+∫ x,g x := integral_add a.int b.int
lemma isub (a : De f) (b : De g) : ∫ x,f x-g x=(∫ x,f x)-∫ x,g x := integral_sub a.int b.int
lemma isum {ι : Type} (s : Finset ι) {f : ι → E → ℝ} (h : ∀ i, De (f i)) : ∫ x,∑ i ∈ s,f i x=∑ i ∈ s,∫ x,f i x := integral_finset_sum _ fun i _ => (h i).int
lemma imono (h : ∀ x,f x≤g x) (a : De f := by fun_prop) (b : De g := by fun_prop) : ∫ x,f x ≤ ∫ x,g x := integral_mono a.int b.int h
@[reducible] def hcore : InnerProductSpace.Core ℝ (HH E) where
  inner u v := ∫ x,u x*v x
  conj_inner_symm u v := by simp [mul_comm]
  re_inner_nonneg u := integral_nonneg fun x => mul_self_nonneg (u x)
  add_left u v w := by simp only [HH.add,add_mul]; /-> ⊢ ∫ (x : E), ↑u x * ↑w x + ↑v x * ↑w x = (∫ (x : E), ↑u x * ↑w x) + ∫ (x : E), ↑v x * ↑w x -/ apply iadd <;> fun_prop
  smul_left u v c := by simp [mul_assoc,integral_const_mul]
  definite u h := by
    --> ⊢ u = 0
    have a := u.de.mul' u.mo
    --> a : De fun x => ↑u x * ↑u x
    have := (a.1.ae_eq_iff_eq volume continuous_const).1 ((integral_eq_zero_iff_of_nonneg (fun x => mul_self_nonneg (u x)) a.int).1 h)
    --> this : (fun x => ↑u x * ↑u x) = fun x => Real.zero✝
    ext x; /-> x : E  ⊢ ↑u x = ↑0 x -/ exact mul_self_eq_zero.1 (congrFun this x)
instance : NormedAddCommGroup (HH E) := hcore.toNormedAddCommGroup
instance : InnerProductSpace ℝ (HH E) := InnerProductSpace.ofCore hcore.toCore
lemma ip (u v : HH E) : ⟪u,v⟫=∫ x,u x*v x := rfl
lemma ipn (u : HH E) : ⟪u,u⟫=∫ x,u x^2 := by simp only [ip,sq]
attribute [-simp] inner_self_eq_norm_sq_to_K
lemma presv (T : E →ₗ[ℝ] E) (i : Function.Injective T) (w : E → ℝ) (c : Continuous w) (h : ∀ x,w (T x)=w x) (p : ∫ x,w x ≠ 0) : MeasurePreserving T := by
  have d : LinearMap.det T ≠ 0 := (LinearEquiv.ofInjectiveEndo T i).isUnit_det'.ne_zero
  have m := T.continuous_of_finiteDimensional.measurable
  --> m : Measurable ⇑T
  have e := Measure.map_linearMap_addHaar_eq_smul_addHaar volume d
  --> e : Measure.map (⇑T) volume = ENNReal.ofReal |(LinearMap.det T)⁻¹| • volume
  have k := integral_map (μ := volume) m.aemeasurable c.aestronglyMeasurable
  --> k : ∫ (y : E), w y ∂Measure.map (⇑T) volume = ∫ (x : E), w (T x)
  rw [e,integral_smul_measure,ENNReal.toReal_ofReal (abs_nonneg _)] at k
  --> k : |(LinearMap.det T)⁻¹| • ∫ (x : E), w x = ∫ (x : E), w (T x)
  simp only [h,smul_eq_mul] at k
  --> k : |(LinearMap.det T)⁻¹| * ∫ (x : E), w x = ∫ (x : E), w x
  exact ⟨m,by rw [e,(mul_eq_right₀ p).1 k]; /-> ⊢ ENNReal.ofReal 1 • volume = volume -/ simp⟩
lemma icomp {T : E → E} (h : MeasurePreserving T) (c : Continuous f) : ∫ x,f (T x)=∫ x,f x := by
  rw [←integral_map h.1.aemeasurable c.aestronglyMeasurable,h.2]
lemma De.pos (a : De f) (h : ∀ x,0<f x) : 0<∫ x,f x :=
  integral_pos_of_integrable_nonneg_nonzero (x := 0) a.1 a.int (fun x => (h x).le) (h 0).ne'
/-- directional derivative -/
def Dv (e : E) (f g : E → ℝ) := ∀ x, HasDerivAt (fun t : ℝ => f (x+t•e)) (g x) 0
lemma Dv.mul {e : E} {f' g'} (a : Dv e f f') (b : Dv e g g') : Dv e (fun x => f x*g x) (fun x => f' x*g x+f x*g' x) := fun x => by
  --> ⊢ HasDerivAt (fun t => (fun x => f x * g x) (x + t • e)) ((fun x => f' x * g x + f x * g' x) x) 0
  simpa using (a x).fun_mul (b x)
lemma Dv.of (h : Differentiable ℝ f) (e) : Dv e f (fun x => fderiv ℝ f x e) := fun x => (h x).hasFDerivAt.hasLineDerivAt e
lemma Dv.eq {e} (a : Dv e f g) (h : Differentiable ℝ f) (x) : fderiv ℝ f x e=g x := (Dv.of h e x).unique (a x)
lemma Dv.zero {e} (a : Dv e f g) (b : De f) (c : De g) : ∫ x,g x=0 := by
  have := integral_bilinear_hasLineDerivAt_right_eq_neg_left_of_integrable (μ := volume) (B := ContinuousLinearMap.mul ℝ ℝ) (f := fun _ => 1) (f' := fun _ => 0) (g := f) (g' := g) (v := e) (by simp) (by simpa using c.int) (by simpa using b.int) (fun x _ => hasDerivAt_const (0:ℝ) (1:ℝ)) (fun x _ => a x)
  --> this : ∫ (x : E), ((ContinuousLinearMap.mul ℝ ℝ) 1) (g x) = -∫ (x : E), ((ContinuousLinearMap.mul ℝ ℝ) 0) (f x)
  simpa using this
lemma hardy0 (e : Fin 3 → E) (y : Fin 3 → E → ℝ) (my : ∀ k,Mo (y k)) (hy : ∀ k l x (t:ℝ),y l (x+t•e k)=y l x+t*(if l=k then 1 else 0))
    (u : HH E) (v : Fin 3 → HH E) (h : ∀ k,Dv (e k) u (v k)) {d : ℝ} (hd : 0<d) :
    Mo (fun x => (∑ k,y k x^2+d)⁻¹) ∧ ∫ x,(∑ k,y k x^2+d)⁻¹*u x^2 ≤ 4*∑ k,⟪v k,v k⟫ := by
  obtain ⟨w,hw⟩ : ∃ w : E → ℝ,∀ x,(∑ k,y k x^2+d)⁻¹=w x := ⟨_,fun _ => rfl⟩
  have cy := fun k => (my k).1
  --> cy : ∀ (k : Fin 3), Continuous (y k)
  have m : Mo (fun x => w x) := by
    simp only [←hw]
    --> ⊢ Mo fun x => (∑ k, y k x ^ 2 + d)⁻¹
    refine .bdd (Continuous.inv₀ (by fun_prop) fun x => by positivity) d⁻¹ fun x => ?_
    --> x : E  ⊢ |(∑ k, y k x ^ 2 + d)⁻¹| ≤ d⁻¹
    rw [abs_of_pos (by positivity)]; gcongr; /-> ⊢ d ≤ ∑ k, y k x ^ 2 + d -/ exact le_add_of_nonneg_left (by positivity)
  simp only [hw]; refine ⟨m,?_⟩
  --> ⊢ ∫ (x : E), w x * ↑u x ^ 2 ≤ 4 * ∑ k, ⟪v k, v k⟫
  have dy k l : Dv (e k) (y l) (fun _ => if l=k then 1 else 0) := fun x => by
    --> k l : Fin 3;  x : E
    --> ⊢ HasDerivAt (fun t => y l (x + t • e k)) ((fun x => if l = k then 1 else 0) x) 0
    simp only [hy]; /-> ⊢ HasDerivAt (fun t => y l x + t * if l = k then 1 else 0) (if l = k then 1 else 0) 0 -/ exact (hasDerivAt_mul_const _).const_add _
  --> dy : ∀ (k l : Fin 3), Dv (e k) (y l) fun x => if l = k then 1 else 0
  have dw k : Dv (e k) w (fun x => -2*y k x*w x^2) := fun x => by
    --> k : Fin 3;  x : E  ⊢ HasDerivAt (fun t => w (x + t • e k)) ((fun x => -2 * y k x * w x ^ 2) x) 0
    simp only [←hw]
    --> ⊢ HasDerivAt (fun t => (∑ k_1, y k_1 (x + t • e k) ^ 2 + d)⁻¹) (-2 * y k x * (∑ k, y k x ^ 2 + d)⁻¹ ^ 2) 0
    refine (((HasDerivAt.fun_sum (u := univ) fun l _ => (dy k l x).fun_pow 2).add_const d).fun_inv (by positivity)).congr_deriv ?_
    --> ⊢ (-∑ i, ↑2 * y i (x + 0 • e k) ^ (2 - 1) * (fun x => if i = k then 1 else 0) x) / (∑ i, y i (x + 0 • e k) ^ 2 + d) ^ 2 = -2 * y k x * (∑ k, y k x ^ 2 + d)⁻¹ ^ 2
    simp [div_eq_mul_inv]
  let Z k x := (w x-2*y k x^2*w x^2)*u x^2+2*y k x*w x*u x*v k x
  have dZ k : De (Z k) := by unfold Z; /-> ⊢ De fun x => (w x - 2 * y k x ^ 2 * w x ^ 2) * ↑u x ^ 2 + 2 * y k x * w x * ↑u x * ↑(v k) x -/ fun_prop
  have z k : ∫ x,Z k x=0 := by
    refine Dv.zero (e := e k) (f := fun x => y k x*w x*(u x*u x)) (fun x => ((((dy k k).mul (dw k)).mul ((h k).mul (h k))) x).congr_deriv ?_) (by fun_prop) (dZ k)
    --> x : E
    --> ⊢ (fun x => ((if k = k then 1 else 0) * w x + y k x * (-2 * y k x * w x ^ 2)) * (↑u x * ↑u x) + y k x * w x * (↑(v k) x * ↑u x + ↑u x * ↑(v k) x)) x = Z k x
    simp [Z]; /-> ⊢ (w x + -(y k x * (2 * y k x * w x ^ 2))) * (↑u x * ↑u x) + … = (w x - 2 * y k x ^ 2 * w x ^ 2) * ↑u x ^ 2 + 2 * y k x * w x * ↑u x * ↑(v k) x -/ ring
  have := imono (f := fun x => w x*u x^2) (g := fun x => ∑ k,(4*v k x^2+2*Z k x)) fun x => by
    --> x : E  ⊢ w x * ↑u x ^ 2 ≤ ∑ k, (4 * ↑(v k) x ^ 2 + 2 * Z k x)
    have p : 0≤w x := by rw [←hw]; /-> ⊢ 0 ≤ (∑ k, y k x ^ 2 + d)⁻¹ -/ positivity
    have q : w x*∑ k,y k x^2≤1 := by rw [←hw,inv_mul_le_iff₀ (by positivity)]; /-> ⊢ ∑ k, y k x ^ 2 ≤ (∑ k, y k x ^ 2 + d) * 1 -/ linarith
    have r := mul_le_mul_of_nonneg_left q (mul_nonneg p (sq_nonneg (u x)))
    --> r : w x * ↑u x ^ 2 * (w x * ∑ k, y k x ^ 2) ≤ w x * ↑u x ^ 2 * 1
    have s : 0≤∑ k,(2*v k x+y k x*w x*u x)^2 := by positivity
    simp only [Fin.sum_univ_three,Z] at r s ⊢; linarith
  --> this : ∫ (x : E), w x * ↑u x ^ 2 ≤ ∫ (x : E), ∑ k, (4 * ↑(v k) x ^ 2 + 2 * Z k x)
  simpa (disch := fun_prop) only [isum,iadd,integral_const_mul,z,mul_zero,add_zero,ipn,mul_sum] using this
lemma hardy (e : Fin 3 → E) (y : E → Space) (my : ∀ k,Mo (y · k)) (hy : ∀ k l x (t:ℝ),y (x+t•e k) l=y x l+t*(if l=k then 1 else 0))
    (u : HH E) (v : Fin 3 → HH E) (h : ∀ k,Dv (e k) u (v k)) (n : ∀ᵐ x,y x≠0) :
    Integrable (fun x => (‖y x‖^2)⁻¹*u x^2) ∧ ∫ x,(‖y x‖^2)⁻¹*u x^2 ≤ 4*∑ k,⟪v k,v k⟫ := by
  have H (n:ℕ) := hardy0 e (fun k x => y x k) my hy u v h (d := 1/(n+1)) (by positivity)
  --> H : ∀ (n : ℕ), (Mo fun x => (∑ k, (y x).ofLp k ^ 2 + 1 / (↑n + 1))⁻¹) ∧ ∫ (x : E), (∑ k, (y x).ofLp k ^ 2 + 1 / (↑n + 1))⁻¹ * ↑u x ^ 2 ≤ 4 * ∑ k, ⟪v k, v k⟫
  simp only [←EuclideanSpace.real_norm_sq_eq] at H
  --> H : ∀ (n : ℕ), (Mo fun x => (‖y x‖ ^ 2 + 1 / (↑n + 1))⁻¹) ∧ ∫ (x : E), (‖y x‖ ^ 2 + 1 / (↑n + 1))⁻¹ * ↑u x ^ 2 ≤ 4 * ∑ k, ⟪v k, v k⟫
  have I n := (De.mul (H n).1 u.de.sq).int
  --> I : ∀ (n : ℕ), Integrable (fun x => (‖y x‖ ^ 2 + 1 / (↑n + 1))⁻¹ * ↑u x ^ 2) volume
  have T : ∀ᵐ x,Filter.Tendsto (fun n:ℕ => (‖y x‖^2+1/(n+1))⁻¹*u x^2) .atTop (nhds ((‖y x‖^2)⁻¹*u x^2)) := by
    filter_upwards [n] with x hx
    --> x : E;  hx : y x ≠ 0
    simpa using (((tendsto_one_div_add_atTop_nhds_zero_nat (𝕜 := ℝ)).const_add (‖y x‖^2)).inv₀ (by simpa)).mul_const (u x^2)
  have M := aestronglyMeasurable_of_tendsto_ae _ (fun n => (I n).1) T
  --> M : AEStronglyMeasurable (fun x => (‖y x‖ ^ 2)⁻¹ * ↑u x ^ 2) volume
  have P : 0 ≤ᵐ[volume] fun x => (‖y x‖^2)⁻¹*u x^2 := .of_forall fun x => by dsimp; /-> x : E  ⊢ 0 ≤ (‖y x‖ ^ 2)⁻¹ * ↑u x ^ 2 -/ positivity
  have L : ∫⁻ x,ENNReal.ofReal ((‖y x‖^2)⁻¹*u x^2) ≤ ENNReal.ofReal (4*∑ k,⟪v k,v k⟫) := by
    rw [←lintegral_congr_ae (T.mono fun x h => (ENNReal.tendsto_ofReal h).liminf_eq)]
    --> ⊢ ∫⁻ (a : E), Filter.liminf (fun a_1 => ENNReal.ofReal ((‖y a‖ ^ 2 + 1 / (↑a_1 + 1))⁻¹ * ↑u a ^ 2)) Filter.atTop ≤ …
    refine (lintegral_liminf_le' fun n => (I n).1.aemeasurable.ennreal_ofReal).trans (Filter.liminf_le_of_frequently_le' (.of_forall fun n => ?_))
    --> n : ℕ
    --> ⊢ ∫⁻ (a : E), ENNReal.ofReal ((‖y a‖ ^ 2 + 1 / (↑n + 1))⁻¹ * ↑u a ^ 2) ≤ ENNReal.ofReal (4 * ∑ k, ⟪v k, v k⟫)
    rw [←ofReal_integral_eq_lintegral_ofReal (I n) (.of_forall fun x => by dsimp; /-> x : E  ⊢ 0 ≤ (‖y x‖ ^ 2 + 1 / (↑n + 1))⁻¹ * ↑u x ^ 2 -/ positivity)]
    --> ⊢ ENNReal.ofReal (∫ (x : E), (‖y x‖ ^ 2 + 1 / (↑n + 1))⁻¹ * ↑u x ^ 2) ≤ ENNReal.ofReal (4 * ∑ k, ⟪v k, v k⟫)
    exact ENNReal.ofReal_le_ofReal (H n).2
  refine ⟨⟨M,(hasFiniteIntegral_iff_ofReal P).2 (L.trans_lt ENNReal.ofReal_lt_top)⟩,?_⟩
  --> ⊢ ∫ (x : E), (‖y x‖ ^ 2)⁻¹ * ↑u x ^ 2 ≤ 4 * ∑ k, ⟪v k, v k⟫
  rw [integral_eq_lintegral_of_nonneg_ae P M]
  --> ⊢ (∫⁻ (a : E), ENNReal.ofReal ((‖y a‖ ^ 2)⁻¹ * ↑u a ^ 2)).toReal ≤ 4 * ∑ k, ⟪v k, v k⟫
  exact ENNReal.toReal_le_of_le_ofReal (mul_nonneg (by simp) (sum_nonneg fun _ _ => real_inner_self_nonneg)) L
end
abbrev Cf := Fin 19 → Space
abbrev H1 := HH Space
abbrev HN := HH Cf
instance : (volume : Measure Cf).IsAddHaarMeasure := Measure.pi.isAddHaarMeasure _
instance : (volume : Measure (Cf × Space)).IsAddHaarMeasure := Measure.prod.instIsAddHaarMeasure _ _
instance : (volume : Measure (Space × Space)).IsAddHaarMeasure := Measure.prod.instIsAddHaarMeasure _ _
def e3 (k : Fin 3) : Space := EuclideanSpace.single k 1
def eN (i : Fin 19) (k : Fin 3) : Cf := Pi.single i (e3 k)
def co (k : Fin 3) (x : Space) : ℝ := x k
@[fun_prop] lemma co_mo (k) : Mo (fun x => co k x) := Mo.lin (EuclideanSpace.proj k)
@[fun_prop] lemma co_cd (k n) : ContDiff ℝ n (fun x => co k x) := (EuclideanSpace.proj k : Space →L[ℝ] ℝ).contDiff
@[fun_prop] lemma co_co (k) : Continuous (fun x => co k x) := (co_mo k).1
lemma Mo.at {f : Space → ℝ} (h : Mo f) (i) : Mo (fun x : Cf => f (x i)) := h.cp (ContinuousLinearMap.proj (R := ℝ) (φ := fun _ : Fin 19 => Space) i)
macro "ilin" l:(Lean.Parser.Tactic.location)? : tactic => `(tactic| simp only [inner_add_left,inner_add_right,inner_sub_left,inner_sub_right,inner_neg_left,inner_neg_right,real_inner_smul_left,real_inner_smul_right,inner_zero_left,inner_zero_right,map_add,map_sub,map_smul,map_neg,LinearMap.add_apply,LinearMap.sub_apply,LinearMap.smul_apply,LinearMap.neg_apply,smul_eq_mul] $[$l]?)
end

noncomputable section
open MeasureTheory Finset Real
open scoped RealInnerProductSpace
open Function
attribute [-simp] inner_self_eq_norm_sq_to_K
lemma nup (x : Cf) (i y) : ‖y‖ ≤ ‖update x i y‖ := by simpa using norm_le_pi_norm (update x i y) i
lemma nup2 (x : Cf) (i y) : ‖x‖ ≤ ‖x i‖+‖update x i y‖ := …  -- left out, as it's much like another proof
lemma De.sl {f : Cf → ℝ} (h : De f) (x i) : De (fun y => f (update x i y)) := h.cp (by fun_prop) (nup x i)
def sli (x : Cf) (i : Fin 19) : HN →ₗ[ℝ] H1 where
  toFun p := hmk _ (p.de.sl x i)
  map_add' _ _ := rfl
  map_smul' _ _ := rfl
@[simp] lemma sli_ap (x i p y) : sli x i p y=p (update x i y) := rfl
@[simp] lemma sli_up (x i p y) : sli (update x i y) i p=sli x i p := by ext; /-> ⊢ ↑((sli (update x i y) i) p) x✝ = ↑((sli x i) p) x✝ -/ simp
lemma De.pr {E F : Type} [NormedAddCommGroup E] [NormedSpace ℝ E] [NormedAddCommGroup F] [NormedSpace ℝ F] {f : E → ℝ} {g : F → ℝ} (a : De f) (b : De g) : De (fun z : E×F => f z.1*g z.2) :=
  a.two b continuous_fst continuous_snd fun x => by simp [Prod.norm_def]
def sw (i : Fin 19) : Cf×Space →ₗ[ℝ] Cf×Space where
  toFun z := (update z.1 i z.2,z.1 i)
  map_add' a b := by simp [update_add]
  map_smul' a b := by simp [update_smul]
lemma sw_mp (i) : MeasurePreserving (sw i) := by
  have h : sw i*sw i=1 := LinearMap.ext fun z => by simp [sw]
  have d := congrArg LinearMap.det h
  --> d : LinearMap.det (sw i * sw i) = LinearMap.det 1
  rw [map_mul,map_one] at d
  --> d : LinearMap.det (sw i) * LinearMap.det (sw i) = 1
  refine ⟨(sw i).continuous_of_finiteDimensional.measurable,?_⟩
  --> ⊢ Measure.map (⇑(sw i)) volume = volume
  rw [Measure.map_linearMap_addHaar_eq_smul_addHaar _ (left_ne_zero_of_mul_eq_one d)]
  --> ⊢ ENNReal.ofReal |(LinearMap.det (sw i))⁻¹| • volume = volume
  rcases mul_self_eq_one_iff.1 d with h|h <;> simp [h]
lemma exw : ∃ w : H1,(∀ x,0≤w x) ∧ ∫ x,w x=1 := by
  let b : ContDiffBump (0:Space) := default
  exact ⟨hmk (b.normed volume) (.cs b.continuous_normed b.hasCompactSupport_normed),b.nonneg_normed,b.integral_normed⟩
lemma slice_le (i) {f g : Cf → ℝ} (a : De f) (b : De g) (h : ∀ x,∫ y,f (update x i y)≤∫ y,g (update x i y)) : ∫ x,f x≤∫ x,g x := by
  obtain ⟨w,p,q⟩ := exw
  --> w : H1;  p : ∀ (x : Space), 0 ≤ ↑w x;  q : ∫ (x : Space), ↑w x = 1
  have d := (b.sub a).pr w.de
  --> d : De fun z => (g z.1 - f z.1) * ↑w z.2
  have e := icomp (sw_mp i) d.1
  --> e : ∫ (x : Cf × Space), (g ((sw i) x).1 - f ((sw i) x).1) * ↑w ((sw i) x).2 = ∫ (x : Cf × Space), (g x.1 - f x.1) * ↑w x.2
  have I := (sw_mp i).integrable_comp_of_integrable d.int
  --> I : Integrable ((fun z => (g z.1 - f z.1) * ↑w z.2) ∘ ⇑(sw i)) volume
  have e2 := (integral_prod _ I).symm.trans (e.trans (integral_prod_mul (fun x => g x-f x) w))
  --> e2 : ∫ (x : Cf) (y : Space), ((fun z => (g z.1 - f z.1) * ↑w z.2) ∘ ⇑(sw i)) (x, y) = (∫ (x : Cf), g x - f x ∂volume) * ∫ (y : Space), ↑w y ∂volume
  rw [q,mul_one,isub b a] at e2
  --> e2 : … = (∫ (x : Cf), g x) - ∫ (x : Cf), f x
  rw [←sub_nonneg,←e2]; refine integral_nonneg fun x => ?_
  --> x : Cf  ⊢ 0 x ≤ ∫ (y : Space), ((fun z => (g z.1 - f z.1) * ↑w z.2) ∘ ⇑(sw i)) (x, y)
  show 0≤∫ y,(g (update x i y)-f (update x i y))*w (x i)
  rw [integral_mul_const,isub (b.sl x i) (a.sl x i)]
  --> ⊢ 0 ≤ ((∫ (x_1 : Space), g (update x i x_1)) - ∫ (x_1 : Space), f (update x i x_1)) * ↑w (x i)
  exact mul_nonneg (sub_nonneg.2 (h x)) (p _)
lemma slice_eq (i) {a b c d : HN} (h : ∀ x,⟪sli x i a,sli x i b⟫=⟪sli x i c,sli x i d⟫) : ⟪a,b⟫=⟪c,d⟫ := by
  rw [ip,ip]
  --> ⊢ ∫ (x : Cf), ↑a x * ↑b x = ∫ (x : Cf), ↑c x * ↑d x
  exact le_antisymm (slice_le i (by fun_prop) (by fun_prop) fun x => (h x).le) (slice_le i (by fun_prop) (by fun_prop) fun x => (h x).ge)
lemma ee_de (i) (u v : H1) (p : HN) : De (fun x : Cf => u (x i)*⟪v,sli x i p⟫) := by
  simp only [ip,sli_ap]
  --> ⊢ De fun x => ↑u (x i) * ∫ (x_1 : Space), ↑v x_1 * ↑p (update x i x_1)
  constructor
  --> ⊢ Continuous fun x => ↑u (x i) * ∫ (x_1 : Space), ↑v x_1 * ↑p (update x i x_1)
  · obtain ⟨C,h⟩ := p.de.bd
    --> C : ℝ;  h : ∀ (x : Cf), |↑p x| ≤ C
    refine Continuous.mul (by fun_prop) (continuous_of_dominated (bound := fun y => |v y| *C) (fun x => Continuous.aestronglyMeasurable (by fun_prop)) (fun x => .of_forall fun y => ?_) (v.de.int.abs.mul_const C) (.of_forall fun y => by fun_prop))
    --> x : Cf;  y : Space  ⊢ ‖↑v y * ↑p (update x i y)‖ ≤ |↑v y| * C
    grw [norm_eq_abs,abs_mul,h]
  --> ⊢ ∀ (n : ℝ), 0 ≤ n → ∃ C, 0 ≤ C ∧ ∀ (x : Cf), |(fun x => …) x| ≤ C * rexp (-n * ‖x‖)
  intro n hn
  --> n : ℝ;  hn : 0 ≤ n
  obtain ⟨C,_,a⟩ := u.de.2 n hn; obtain ⟨D,_,b⟩ := p.de.2 n hn
  --> C : ℝ;  left✝¹ : 0 ≤ C;  a : ∀ (x : Space), |(fun x => ↑u x) x| ≤ C * rexp (-n * ‖x‖);  D : ℝ
  --> left✝ : 0 ≤ D;  b : ∀ (x : Cf), |(fun x => ↑p x) x| ≤ D * rexp (-n * ‖x‖)
  refine ⟨(∫ y,|v y|)*(C*D),by positivity,fun x => ?_⟩
  --> x : Cf  ⊢ … ≤ (∫ (y : Space), |↑v y|) * (C * D) * rexp (-n * ‖x‖)
  dsimp only at a b ⊢
  --> a : ∀ (x : Space), |↑u x| ≤ C * rexp (-n * ‖x‖);  b : ∀ (x : Cf), |↑p x| ≤ D * rexp (-n * ‖x‖)
  --> ⊢ |↑u (x i) * ∫ (x_1 : Space), ↑v x_1 * ↑p (update x i x_1)| ≤ (∫ (y : Space), |↑v y|) * (C * D) * rexp (-n * ‖x‖)
  rw [←integral_const_mul,mul_assoc,←integral_mul_const,←norm_eq_abs]
  --> ⊢ ‖∫ (a : Space), ↑u (x i) * (↑v a * ↑p (update x i a))‖ ≤ ∫ (a : Space), |↑v a| * (C * D * rexp (-n * ‖x‖))
  refine norm_integral_le_of_norm_le (v.de.int.abs.mul_const _) (.of_forall fun y => ?_)
  --> y : Space  ⊢ ‖↑u (x i) * (↑v y * ↑p (update x i y))‖ ≤ |↑v y| * (C * D * rexp (-n * ‖x‖))
  grw [norm_eq_abs,mul_left_comm,abs_mul,abs_mul,a,b,mul_mul_mul_comm C,←exp_add]
  --> ⊢ |↑v y| * (C * D * rexp (-n * ‖x i‖ + -n * ‖update x i y‖)) ≤ |↑v y| * (C * D * rexp (-n * ‖x‖))
  gcongr; /-> ⊢ -n * ‖x i‖ + -n * ‖update x i y‖ ≤ -n * ‖x‖ -/ nlinarith [nup2 x i y]
def ee (i : Fin 19) (u v : H1) : HN →ₗ[ℝ] HN where
  toFun p := hmk _ (ee_de i u v p)
  map_add' a b := by ext; /-> x✝ : Cf  ⊢ ↑(hmk (fun x => ↑u (x i) * ⟪v, (sli x i) (a + b)⟫) ⋯) x✝ = ↑(hmk (fun x => ↑u (x i) * ⟪v, (sli x i) a⟫) ⋯ + hmk (fun x => ↑u (x i) * ⟪v, (sli x i) b⟫) ⋯) x✝ -/ simp [inner_add_right,mul_add]
  map_smul' a b := by ext; simp [real_inner_smul_right]; /-> x✝ : Cf  ⊢ ↑u (x✝ i) * (a * ⟪v, (sli x✝ i) b⟫) = a * (↑u (x✝ i) * ⟪v, (sli x✝ i) b⟫) -/ ring
lemma ee_ap (i u v p x) : ee i u v p x=u (x i)*⟪v,sli x i p⟫ := rfl
lemma sli_ee (i u v p x) : sli x i (ee i u v p)=⟪v,sli x i p⟫•u := by ext; /-> x✝ : Space  ⊢ ↑((sli x i) ((ee i u v) p)) x✝ = ↑(⟪v, (sli x i) p⟫ • u) x✝ -/ simp [ee_ap,mul_comm]
lemma ee_adj (i u v p q) : ⟪ee i u v p,q⟫=⟪p,ee i v u q⟫ := slice_eq i fun x => by
  --> ⊢ ⟪(sli x i) ((ee i u v) p), (sli x i) q⟫ = ⟪(sli x i) p, (sli x i) ((ee i v u) q)⟫
  simp only [sli_ee]; ilin; /-> ⊢ ⟪v, (sli x i) p⟫ * ⟪u, (sli x i) q⟫ = ⟪u, (sli x i) q⟫ * ⟪(sli x i) p, v⟫ -/ rw [real_inner_comm v,mul_comm]
lemma ee_same (i u v a b p) : ee i u v (ee i a b p)=⟪v,a⟫•ee i u b p := by
  ext; simp [ee_ap,sli_ee,real_inner_smul_right]; /-> x✝ : Cf  ⊢ ↑u (x✝ i) * (⟪b, (sli x✝ i) p⟫ * ⟪v, a⟫) = ⟪v, a⟫ * (↑u (x✝ i) * ⟪b, (sli x✝ i) p⟫) -/ ring
lemma ee_two {i j} (h : i≠j) (u v a b p x) : ee i u v (ee j a b p) x=u (x i)*a (x j)*∫ y,∫ z,v y*b z*p (update (update x i y) j z) := by
  simp only [ee_ap,ip,sli_ap,update_of_ne h.symm,←integral_const_mul]
  --> ⊢ ∫ (a_1 : Space) (a_2 : Space), ↑u (x i) * (↑v a_1 * (↑a (x j) * (↑b a_2 * ↑p (update (update x i a_1) j a_2)))) = ∫ (a_1 : Space) (a_2 : Space), ↑u (x i) * ↑a (x j) * (↑v a_1 * ↑b a_2 * ↑p (update (update x i a_1) j a_2))
  congr 1; ext y; congr 1; ext z; /-> y z : Space  ⊢ ↑u (x i) * (↑v y * (↑a (x j) * (↑b z * ↑p (update (update x i y) j z)))) = ↑u (x i) * ↑a (x j) * (↑v y * ↑b z * ↑p (update (update x i y) j z)) -/ ring
lemma ee_comm {i j} (h : i≠j) (u v a b p) : ee i u v (ee j a b p)=ee j a b (ee i u v p) := by
  ext x; rw [ee_two h,ee_two h.symm,integral_integral_swap]
  --> x : Cf
  --> ⊢ ↑u (x i) * ↑a (x j) * ∫ (y : Space) (x_1 : Space), ↑v x_1 * ↑b y * ↑p (update (update x i x_1) j y) = ↑a (x j) * ↑u (x i) * ∫ (y : Space) (z : Space), ↑b y * ↑v z * ↑p (update (update x j y) i z)
  · simp only [update_comm h,mul_comm]
  --> x : Cf
  --> ⊢ Integrable (uncurry fun y z => ↑v y * ↑b z * ↑p (update (update x i y) j z)) (volume.prod volume)
  obtain ⟨C,k⟩ := p.de.bd
  --> C : ℝ;  k : ∀ (x : Cf), |↑p x| ≤ C
  exact ((v.de.pr b.de).mul' (g := fun z => p (update (update x i z.1) j z.2)) (.bdd (by fun_prop) C fun _ => k _)).int
def An (s : Finset (Fin 19)) (p : HN) := ∀ i∈s,∀ j∈s,i≠j → ∀ x : Cf,p (x∘Equiv.swap i j)= -p x
def EE (s : Finset (Fin 19)) (u v : H1) : HN →ₗ[ℝ] HN := ∑ i∈s,ee i u v
lemma EE_ap (s u v p) : EE s u v p=∑ i∈s,ee i u v p := by simp [EE]
def N2 (s : Finset (Fin 19)) (u v a b : H1) (p : HN) := ∑ i∈s,∑ j∈s,if i=j then 0 else ee i u v (ee j a b p)
lemma EE_adj (s u v p q) : ⟪EE s u v p,q⟫=⟪p,EE s v u q⟫ := by simp only [EE_ap,sum_inner,inner_sum,ee_adj]
lemma EE_EE (s u v a b p) : EE s u v (EE s a b p)=⟪v,a⟫•EE s u b p+N2 s u v a b p := by
  rw [EE_ap]; simp only [EE_ap,N2,map_sum,smul_sum,←sum_add_distrib]
  --> ⊢ ∑ x ∈ s, ∑ x_1 ∈ s, (ee x u v) ((ee x_1 a b) p) = ∑ x ∈ s, (⟪v, a⟫ • (ee x u b) p + ∑ j ∈ s, if x = j then 0 else (ee x u v) ((ee j a b) p))
  refine sum_congr rfl fun i hi => ?_
  --> i : Fin 19;  hi : i ∈ s
  --> ⊢ ∑ x ∈ s, (ee i u v) ((ee x a b) p) = ⟪v, a⟫ • (ee i u b) p + ∑ j ∈ s, if i = j then 0 else (ee i u v) ((ee j a b) p)
  rw [←add_sum_erase _ _ hi,←add_sum_erase _ _ hi,ee_same,if_pos rfl,zero_add]
  --> ⊢ ⟪v, a⟫ • (ee i u b) p + ∑ x ∈ s.erase i, (ee i u v) ((ee x a b) p) = ⟪v, a⟫ • (ee i u b) p + ∑ x ∈ s.erase i, if i = x then 0 else (ee i u v) ((ee x a b) p)
  congr 1; /-> ⊢ ∑ x ∈ s.erase i, (ee i u v) ((ee x a b) p) = ∑ x ∈ s.erase i, if i = x then 0 else (ee i u v) ((ee x a b) p) -/ exact sum_congr rfl fun j hj => (if_neg (ne_of_mem_erase hj).symm).symm
lemma N2_sy (s u v a b p) : N2 s u v a b p=N2 s a b u v p := by
  rw [N2,sum_comm]; refine sum_congr rfl fun i _ => sum_congr rfl fun j _ => ?_
  --> i : Fin 19;  x✝¹ : i ∈ s;  j : Fin 19;  x✝ : j ∈ s
  --> ⊢ (if j = i then 0 else (ee j u v) ((ee i a b) p)) = if i = j then 0 else (ee i a b) ((ee j u v) p)
  by_cases h : i=j
  --> h : i = j
  · simp [h]
  --> h : ¬i = j
  · simp [h,Ne.symm h,ee_comm h]
lemma N2_an {s p} (A : An s p) (u v a b) : N2 s u v a b p= -N2 s a v u b p := by
  rw [N2_sy s a]; simp only [N2,←sum_neg_distrib]
  --> ⊢ (∑ i ∈ s, ∑ j ∈ s, if i = j then 0 else (ee i u v) ((ee j a b) p)) = ∑ x ∈ s, ∑ x_1 ∈ s, -if x = x_1 then 0 else (ee x u b) ((ee x_1 a v) p)
  refine sum_congr rfl fun i hi => sum_congr rfl fun j hj => ?_
  --> i : Fin 19;  hi : i ∈ s;  j : Fin 19;  hj : j ∈ s
  --> ⊢ (if i = j then 0 else (ee i u v) ((ee j a b) p)) = -if i = j then 0 else (ee i u b) ((ee j a v) p)
  split_ifs with h
  --> h : i = j  ⊢ 0 = -0
  · simp
  --> h : ¬i = j  ⊢ (ee i u v) ((ee j a b) p) = -(ee i u b) ((ee j a v) p)
  rw [ee_comm h u b]; ext x; rw [HH.neg,ee_two h,ee_two (Ne.symm h)]
  --> x : Cf
  --> ⊢ ↑u (x i) * ↑a (x j) * ∫ (y : Space) (z : Space), ↑v y * ↑b z * ↑p (update (update x i y) j z) = -(↑a (x j) * ↑u (x i) * ∫ (y : Space) (z : Space), ↑v y * ↑b z * ↑p (update (update x j y) i z))
  have k y z : p (update (update x j y) i z)= -p (update (update x i y) j z) := by
    rw [←A i hi j hj h]; congr 1; funext k; simp only [comp,update_apply,Equiv.swap_apply_def]; /-> k : Fin 19  ⊢ (if k = i then z else if k = j then y else x k) = if (if k = i then j else if k = j then i else k) = j then z else if (if k = i then j else if k = j then i else k) = i then y else x (if k = i then j else if k = j then i else k) -/ grind
  simp only [k,mul_neg,integral_neg]; /-> ⊢ … = - -(↑a (x j) * ↑u (x i) * ∫ (a : Space) (a_1 : Space), ↑v a * ↑b a_1 * ↑p (update (update x i a) j a_1)) -/ ring
lemma N2_z {s p} (A : An s p) (u v b) : N2 s u v u b p=0 := by
  ext x; have := congrArg (fun q : HN => q x) (N2_an A u v u b); simp at this ⊢; /-> x : Cf;  this : ↑(N2 s u v u b p) x = -↑(N2 s u v u b p) x  ⊢ ↑(N2 s u v u b p) x = 0 -/ linarith
def EB (s : Finset (Fin 19)) (p : HN) : H1 →ₗ[ℝ] H1 →ₗ[ℝ] HN := by
  refine LinearMap.mk₂ ℝ (fun u v => EE s u v p) ?_ ?_ ?_ ?_ <;> intros <;> ext <;>
    simp only [EE_ap,HH.sum,HH.add,HH.smul,ee_ap,inner_add_left,real_inner_smul_left,mul_sum,←sum_add_distrib] <;> exact sum_congr rfl fun _ _ => by ring
lemma EB_eq (s p u v) : EE s u v p=EB s p u v := rfl
def ga (s : Finset (Fin 19)) (p : HN) : H1 →ₗ[ℝ] H1 →ₗ[ℝ] ℝ := (EB s p).compr₂ (innerₗ HN p)
lemma ga_eq (s p u v) : ⟪p,EE s u v p⟫=ga s p u v := rfl
lemma ga_sy (s p u v) : ga s p u v=ga s p v u := by rw [←ga_eq,←EE_adj,real_inner_comm,ga_eq]
lemma ee_pos (i u p) : 0≤⟪p,ee i u u p⟫ := by
  have := slice_le i De.zero (p.de.mul' (ee i u u p).mo) fun x => by
    --> x : Fin 19 → Space
    --> ⊢ ∫ (y : Space), 0 ≤ ∫ (y : Space), ↑p (update x i y) * ↑((ee i u u) p) (update x i y)
    rw [integral_zero]; show 0≤⟪sli x i p,sli x i (ee i u u p)⟫
    rw [sli_ee,real_inner_smul_right,real_inner_comm u]; /-> ⊢ 0 ≤ ⟪u, (sli x i) p⟫ * ⟪u, (sli x i) p⟫ -/ exact mul_self_nonneg _
  --> this : ∫ (x : Cf), 0 ≤ ∫ (x : Cf), ↑p x * ↑((ee i u u) p) x
  simpa [ip] using this
lemma ga_pos (s p u) : 0≤ga s p u u := by
  rw [←ga_eq,EE_ap,inner_sum]; /-> ⊢ 0 ≤ ∑ i ∈ s, ⟪p, (ee i u u) p⟫ -/ exact sum_nonneg fun _ _ => ee_pos ..
lemma nn {V : Type} [NormedAddCommGroup V] [InnerProductSpace ℝ V] (v : V) : 0≤⟪v,v⟫ := real_inner_self_nonneg
lemma EE_id {s p} (A : An s p) (u) : EE s u u (EE s u u p)=⟪u,u⟫•EE s u u p := by rw [EE_EE,N2_z A,add_zero]
lemma ga_le {s p} (A : An s p) (n : ⟪p,p⟫=1) (u) : ga s p u u≤⟪u,u⟫ := by
  have := real_inner_mul_inner_self_le p (EE s u u p)
  --> this : ⟪p, (EE s u u) p⟫ * ⟪p, (EE s u u) p⟫ ≤ ⟪p, p⟫ * ⟪(EE s u u) p, (EE s u u) p⟫
  rw [EE_adj,EE_id A,real_inner_smul_right,ga_eq,n] at this
  --> this : ((ga s p) u) u * ((ga s p) u) u ≤ 1 * (⟪u, u⟫ * ((ga s p) u) u)
  nlinarith [nn u]
lemma N2_pos (s p g) {o : H1} (n : ⟪o,o⟫=1) : 0≤⟪p,N2 s o o g g p⟫ := by
  simp only [N2,inner_sum]; refine sum_nonneg fun i _ => sum_nonneg fun j _ => ?_
  --> i : Fin 19;  x✝¹ : i ∈ s;  j : Fin 19;  x✝ : j ∈ s
  --> ⊢ 0 ≤ ⟪p, if i = j then 0 else (ee i o o) ((ee j g g) p)⟫
  split_ifs with h
  --> h : i = j  ⊢ 0 ≤ ⟪p, 0⟫
  · simp
  --> h : ¬i = j  ⊢ 0 ≤ ⟪p, (ee i o o) ((ee j g g) p)⟫
  have := ee_pos j g (ee i o o p)
  --> this : 0 ≤ ⟪(ee i o o) p, (ee j g g) ((ee i o o) p)⟫
  rwa [ee_adj,←ee_comm h,ee_same,n,one_smul] at this
lemma A_sq {s p} (A : An s p) (o g) : ⟪EE s o g p,EE s o g p⟫=⟪o,o⟫*ga s p g g-⟪p,N2 s o o g g p⟫ := by
  rw [EE_adj,EE_EE,N2_an A]; ilin; /-> ⊢ ⟪o, o⟫ * ⟪p, (EE s g g) p⟫ + -⟪p, N2 s o o g g p⟫ = ⟪o, o⟫ * ((ga s p) g) g - ⟪p, N2 s o o g g p⟫ -/ rfl
lemma A_le {s p} (A : An s p) (n : ⟪p,p⟫=1) {o g : H1} (no : ⟪o,o⟫=1) (z : ⟪o,g⟫=0) : ⟪EE s o g p,EE s o g p⟫≤⟪g,g⟫*(1-ga s p o o) := by
  have z' : ⟪g,o⟫=0 := by rwa [real_inner_comm]
  have c q : EE s g g (EE s o o q)=EE s o o (EE s g g q) := by simp [EE_EE,z,z',N2_sy s g]
  have k : EE s o o (EE s g g p)=N2 s o o g g p := by simp [EE_EE,z]
  obtain ⟨q,hq⟩ : ∃ q,q=p-EE s o o p := ⟨_,rfl⟩
  have i : EE s g g (EE s g g q)=⟪g,g⟫•EE s g g q := by simp only [hq,map_sub,c,EE_id A,map_smul,smul_sub]
  have o0 : EE s o o q=0 := by simp [hq,EE_id A,no]
  have a : ⟪q,q⟫=1-ga s p o o := by
    nth_rw 1 [hq]; rw [inner_sub_left,EE_adj,o0,hq]; ilin; /-> ⊢ ⟪p, p⟫ - ⟪p, (EE s o o) p⟫ - 0 = 1 - ((ga s p) o) o -/ simp [n,ga_eq]
  have b : ga s q g g=ga s p g g-⟪p,N2 s o o g g p⟫ := by
    rw [←ga_eq]; nth_rw 1 [hq]; rw [inner_sub_left,EE_adj,←c,o0,hq]; ilin; /-> ⊢ ⟪p, (EE s g g) p⟫ - ⟪p, (EE s g g) ((EE s o o) p)⟫ - ⟪p, (EE s g g) 0⟫ = ((ga s p) g) g - ⟪p, N2 s o o g g p⟫ -/ simp [c,k,ga_eq]
  have := real_inner_mul_inner_self_le q (EE s g g q)
  --> this : ⟪q, (EE s g g) q⟫ * ⟪q, (EE s g g) q⟫ ≤ ⟪q, q⟫ * ⟪(EE s g g) q, (EE s g g) q⟫
  rw [EE_adj,i,real_inner_smul_right,ga_eq] at this
  --> this : ((ga s q) g) g * ((ga s q) g) g ≤ ⟪q, q⟫ * (⟪g, g⟫ * ((ga s q) g) g)
  rw [A_sq A,no,one_mul,←a,←b]; /-> ⊢ ((ga s q) g) g ≤ ⟪g, g⟫ * ⟪q, q⟫ -/ nlinarith [mul_nonneg (nn g) (nn q)]
def BB (s : Finset (Fin 19)) (o g : H1) (p : HN) := EE s o g p-EE s g o p
lemma exo {o : H1} (no : ⟪o,o⟫=1) (g : H1) : ∃ (k : H1) (c : ℝ),g=k+c•o ∧ ⟪o,k⟫=0 ∧ ⟪k,k⟫≤⟪g,g⟫ := by
  refine ⟨g-⟪o,g⟫•o,⟪o,g⟫,by simp,?_,?_⟩ <;> ilin <;> rw [no]
  --> ⊢ ⟪o, g⟫ - ⟪o, g⟫ * 1 = 0
  · ring
  --> ⊢ ⟪g, g⟫ - ⟪o, g⟫ * ⟪o, g⟫ - (⟪o, g⟫ * ⟪g, o⟫ - ⟪o, g⟫ * (⟪o, g⟫ * 1)) ≤ ⟪g, g⟫
  · rw [real_inner_comm o g]; /-> ⊢ ⟪g, g⟫ - ⟪o, g⟫ * ⟪o, g⟫ - (⟪o, g⟫ * ⟪o, g⟫ - ⟪o, g⟫ * (⟪o, g⟫ * 1)) ≤ ⟪g, g⟫ -/ nlinarith [sq_nonneg ⟪o,g⟫]
lemma BB_sh (s o g p) (c : ℝ) : BB s o (g+c•o) p=BB s o g p := by simp only [BB,EB_eq]; ilin; /-> ⊢ ((EB s p) o) g + c • ((EB s p) o) o - (((EB s p) g) o + c • ((EB s p) o) o) = ((EB s p) o) g - ((EB s p) g) o -/ abel
lemma BB_le {s p} (A : An s p) (n : ⟪p,p⟫=1) {o : H1} (no : ⟪o,o⟫=1) (g) : ⟪BB s o g p,BB s o g p⟫≤⟪g,g⟫ := by
  obtain ⟨k,c,e,z,l⟩ := exo no g
  --> k : H1;  c : ℝ;  e : g = k + c • o;  z : ⟪o, k⟫ = 0;  l : ⟪k, k⟫ ≤ ⟪g, g⟫
  refine le_trans ?_ l
  --> ⊢ ⟪BB s o g p, BB s o g p⟫ ≤ ⟪k, k⟫
  have a : ⟪EE s o k p,EE s k o p⟫=0 := by simp [EE_adj,EE_EE,z,N2_z A]
  have b := A_le A n no z
  --> b : ⟪(EE s o k) p, (EE s o k) p⟫ ≤ ⟪k, k⟫ * (1 - ((ga s p) o) o)
  rw [e,BB_sh,BB,real_inner_sub_sub_self,a,A_sq A k o,N2_sy]; /-> ⊢ ⟪(EE s o k) p, (EE s o k) p⟫ - 2 * 0 + (⟪k, k⟫ * ((ga s p) o) o - ⟪p, N2 s o o k k p⟫) ≤ ⟪k, k⟫ -/ linarith [N2_pos s p k no]
lemma BB_cr {s t p} (d : Disjoint s t) (A : An s p) (A' : An t p) (n : ⟪p,p⟫=1) {o : H1} (no : ⟪o,o⟫=1) (g g2 : H1) {l v : ℝ} (hl : 0<l) (hv : 0<v) :
    ⟪BB s o g p,BB t o g p⟫/2≤l*(1-ga s p o o)+⟪g,g⟫*⟪g-g2,g-g2⟫/l/4+v*ga s p g2 g2+⟪g,g⟫/v/4 := by
  obtain ⟨k,c,e,z,le⟩ := exo no (g-g2)
  --> k : H1;  c : ℝ;  e : g - g2 = k + c • o;  z : ⟪o, k⟫ = 0;  le : ⟪k, k⟫ ≤ ⟪g - g2, g - g2⟫
  have cm u v a b : EE s u v (EE t a b p)=EE t a b (EE s u v p) := by
    simp only [EE_ap,map_sum]; rw [sum_comm]
    --> ⊢ ∑ y ∈ s, ∑ x ∈ t, (ee y u v) ((ee x a b) p) = ∑ x ∈ s, ∑ i ∈ t, (ee i a b) ((ee x u v) p)
    exact sum_congr rfl fun i hi => sum_congr rfl fun j hj => ee_comm (by rintro rfl; exact disjoint_left.1 d ‹_› ‹_›) ..
  have x u v a b : ⟪EE s u v p,EE t a b p⟫=⟪EE s v u p,EE t b a p⟫ := by rw [EE_adj,cm,←EE_adj,real_inner_comm]
  have y g : ⟪BB s o g p,BB t o g p⟫/2=⟪EE s o g p,BB t o g p⟫ := by
    unfold BB; ilin; rw [x g o,x g o]; /-> ⊢ (⟪(EE s o g) p, (EE t o g) p⟫ - ⟪(EE s o g) p, (EE t g o) p⟫ - (⟪(EE s o g) p, (EE t g o) p⟫ - ⟪(EE s o g) p, (EE t o g) p⟫)) / 2 = ⟪(EE s o g) p, (EE t o g) p⟫ - ⟪(EE s o g) p, (EE t g o) p⟫ -/ ring
  have sh s : BB s o g p=BB s o (k+g2) p := by rw [←BB_sh s o (k+g2) p c,add_right_comm,←e,sub_add_cancel]
  have am (a : HN) (X Y l : ℝ) (hl : 0<l) (hx : 0≤X) (hy : 0≤Y) (h : ⟪a,a⟫≤X*Y) : ⟪a,BB t o g p⟫≤l*Y+⟪g,g⟫*X/l/4 := by
    have := nn g
    --> this : 0 ≤ ⟪g, g⟫
    have b := (real_inner_mul_inner_self_le a (BB t o g p)).trans (mul_le_mul h (BB_le A' n no g) (nn _) (by positivity))
    --> b : ⟪a, BB t o g p⟫ * ⟪a, BB t o g p⟫ ≤ X * Y * ⟪g, g⟫
    apply le_of_sq_le_sq _ (by positivity)
    --> ⊢ ⟪a, BB t o g p⟫ ^ 2 ≤ (l * Y + ⟪g, g⟫ * X / l / 4) ^ 2
    have : l*Y*(⟪g,g⟫*X/l/4)*4=X*Y*⟪g,g⟫ := by field_simp
    nlinarith [sq_nonneg (l*Y-⟪g,g⟫*X/l/4)]
  have q : 0≤1-ga s p o o := by linarith [ga_le A n o]
  have a := am (EE s o k p) _ _ l hl (nn (g-g2)) q ((A_le A n no z).trans (by gcongr))
  --> a : ⟪(EE s o k) p, BB t o g p⟫ ≤ l * (1 - ((ga s p) o) o) + ⟪g, g⟫ * ⟪g - g2, g - g2⟫ / l / 4
  have b := am (EE s o g2 p) 1 _ v hv (by simp) (ga_pos s p g2) (by rw [A_sq A,no]; /-> ⊢ 1 * ((ga s p) g2) g2 - ⟪p, N2 s o o g2 g2 p⟫ ≤ 1 * ((ga s p) g2) g2 -/ linarith [N2_pos s p g2 no])
  --> b : ⟪(EE s o g2) p, BB t o g p⟫ ≤ v * ((ga s p) g2) g2 + ⟪g, g⟫ * 1 / v / 4
  rw [sh,sh,y,←sh,EB_eq,map_add,inner_add_left]; simp only [EB_eq,mul_one] at a b; /-> a : ⟪((EB s p) o) k, BB t o g p⟫ ≤ l * (1 - ((ga s p) o) o) + ⟪g, g⟫ * ⟪g - g2, g - g2⟫ / l / 4;  b : ⟪((EB s p) o) g2, BB t o g p⟫ ≤ v * ((ga s p) g2) g2 + ⟪g, g⟫ / v / 4  ⊢ ⟪((EB s p) o) k, BB t o g p⟫ + ⟪((EB s p) o) g2, BB t o g p⟫ ≤ … -/ linarith
def tot (f : H1) (x : Cf) := ∑ i,f (x i)
@[fun_prop] lemma tot_mo (f) : Mo (fun x => tot f x) := Mo.sum _ fun i => f.mo.at i
def ml (f : H1) : H1 →ₗ[ℝ] H1 := mu f
@[simp] lemma ml_ap (f u x) : ml f u x=f x*u x := rfl
lemma F_B (s p o g f) (c : ℝ) : ⟪mu (fun x => tot f x-c) (by fun_prop) p,BB s o g p⟫=ga s p (ml f o) g-ga s p (ml f g) o := by
  simp only [BB,←ga_eq,←inner_sub_right,EE_ap,←sum_sub_distrib]; simp only [inner_sum]
  --> ⊢ ∑ i ∈ s, ⟪(mu (fun x => tot f x - c) ⋯) p, (ee i o g) p - (ee i g o) p⟫ = ∑ i ∈ s, ⟪p, (ee i ((ml f) o) g) p - (ee i ((ml f) g) o) p⟫
  refine sum_congr rfl fun i _ => slice_eq i fun x => ?_
  --> i : Fin 19;  x✝ : i ∈ s;  x : Cf
  --> ⊢ ⟪(sli x i) ((mu (fun x => tot f x - c) ⋯) p), (sli x i) ((ee i o g) p - (ee i g o) p)⟫ = ⟪(sli x i) p, (sli x i) ((ee i ((ml f) o) g) p - (ee i ((ml f) g) o) p)⟫
  have : sli x i (mu (fun x => tot f x-c) (by fun_prop) p)=ml f (sli x i p)+(∑ j∈univ.erase i,f (x j)-c)•sli x i p := by
    ext y; simp only [sli_ap,mu_ap,tot,HH.add,HH.smul,ml_ap]
    --> y : Space
    --> ⊢ (∑ i_1, ↑f (update x i y i_1) - c) * ↑p (update x i y) = ↑f y * ↑p (update x i y) + (∑ j ∈ univ.erase i, ↑f (x j) - c) * ↑p (update x i y)
    rw [←add_sum_erase _ _ (mem_univ i),sum_congr rfl fun j hj => by rw [update_of_ne (ne_of_mem_erase hj)],update_self]; /-> ⊢ (↑f y + ∑ j ∈ univ.erase i, ↑f (x j) - c) * ↑p (update x i y) = … -/ ring
  have m a b : ⟪ml f a,b⟫=⟪a,ml f b⟫ := by simp only [ip,ml_ap]; congr 1; ext; /-> x✝ : Space  ⊢ ↑f x✝ * ↑a x✝ * ↑b x✝ = ↑a x✝ * (↑f x✝ * ↑b x✝) -/ ring
  rw [this]; simp only [map_sub,sli_ee]; ilin; simp only [m,real_inner_comm (sli x i p)]; /-> ⊢ ⟪(sli x i) p, g⟫ * ⟪(sli x i) p, (ml f) o⟫ + ⟪(sli x i) p, g⟫ * ((∑ j ∈ univ.erase i, ↑f (x j) - c) * ⟪(sli x i) p, o⟫) - (⟪(sli x i) p, o⟫ * ⟪(sli x i) p, (ml f) g⟫ + ⟪(sli x i) p, o⟫ * ((∑ j ∈ univ.erase i, ↑f (x j) - c) * ⟪(sli x i) p, g⟫)) = ⟪(sli x i) p, g⟫ * ⟪(sli x i) p, (ml f) o⟫ - ⟪(sli x i) p, o⟫ * ⟪(sli x i) p, (ml f) g⟫ -/ ring
def up : Finset (Fin 19) := {i | i.val<10}
structure St (p : HN) : Prop where
  a : An up p
  b : An upᶜ p
  n : ⟪p,p⟫=1
def Ga (p : HN) := ga univ p
lemma Ga_eq (p u v) : Ga p u v=ga up p u v+ga upᶜ p u v := by simp only [Ga,←ga_eq,EE_ap,inner_sum,sum_add_sum_compl]
lemma Ga_le {p} (S : St p) (u) : Ga p u u≤2*⟪u,u⟫ := by rw [Ga_eq]; /-> ⊢ ((ga up p) u) u + ((ga upᶜ p) u) u ≤ 2 * ⟪u, u⟫ -/ linarith [ga_le S.a S.n u,ga_le S.b S.n u]
lemma Ga_cs {p} (S : St p) (u v) : |Ga p u v|≤2*√(⟪u,u⟫*⟪v,v⟫) := by
  have := discrim_le_zero (a := 2*⟪u,u⟫) (b := 2*Ga p u v) (c := 2*⟪v,v⟫) fun t => by
    --> t : ℝ  ⊢ 0 ≤ 2 * ⟪u, u⟫ * (t * t) + 2 * ((Ga p) u) v * t + 2 * ⟪v, v⟫
    have a : 0≤Ga p (t•u+v) (t•u+v) := ga_pos ..
    have b : Ga p v u=Ga p u v := ga_sy ..
    ilin at a; rw [b] at a; /-> a : 0 ≤ t * (t * ((Ga p) u) u + ((Ga p) u) v) + (t * ((Ga p) u) v + ((Ga p) v) v) -/ nlinarith [Ga_le S v,mul_le_mul_of_nonneg_left (Ga_le S u) (sq_nonneg t)]
  --> this : discrim (2 * ⟪u, u⟫) (2 * ((Ga p) u) v) (2 * ⟪v, v⟫) ≤ 0
  apply abs_le_of_sq_le_sq _ (by positivity)
  --> ⊢ ((Ga p) u) v ^ 2 ≤ (2 * √(⟪u, u⟫ * ⟪v, v⟫)) ^ 2
  rw [mul_pow,sq_sqrt (mul_nonneg (nn u) (nn v))]; unfold discrim at this; /-> this : (2 * ((Ga p) u) v) ^ 2 - 4 * (2 * ⟪u, u⟫) * (2 * ⟪v, v⟫) ≤ 0  ⊢ ((Ga p) u) v ^ 2 ≤ 2 ^ 2 * (⟪u, u⟫ * ⟪v, v⟫) -/ linarith
lemma mode {p} (S : St p) {o : H1} (no : ⟪o,o⟫=1) (f g g2 : H1) (c : ℝ) {l v : ℝ} (hl : 0<l) (hv : 0<v) :
    Ga p (ml f g) o-Ga p (ml f o) g+l*Ga p o o-v*Ga p g2 g2-(⟪g,g⟫*(1+⟪g-g2,g-g2⟫/l/2+1/v/2)+2*l) ≤ (∫ x,(tot f x-c)^2*p x^2)/2 := by
  have a := BB_cr disjoint_compl_right S.a S.b S.n no g g2 hl hv
  --> a : ⟪BB up o g p, BB upᶜ o g p⟫ / 2 ≤ l * (1 - ((ga up p) o) o) + ⟪g, g⟫ * ⟪g - g2, g - g2⟫ / l / 4 + v * ((ga up p) g2) g2 + ⟪g, g⟫ / v / 4
  have b := BB_cr disjoint_compl_left S.b S.a S.n no g g2 hl hv
  --> b : ⟪BB upᶜ o g p, BB up o g p⟫ / 2 ≤ l * (1 - ((ga upᶜ p) o) o) + ⟪g, g⟫ * ⟪g - g2, g - g2⟫ / l / 4 + v * ((ga upᶜ p) g2) g2 + ⟪g, g⟫ / v / 4
  have d := F_B up p o g f c
  --> d : ⟪(mu (fun x => tot f x - c) ⋯) p, BB up o g p⟫ = ((ga up p) ((ml f) o)) g - ((ga up p) ((ml f) g)) o
  have e := F_B upᶜ p o g f c
  --> e : ⟪(mu (fun x => tot f x - c) ⋯) p, BB upᶜ o g p⟫ = ((ga upᶜ p) ((ml f) o)) g - ((ga upᶜ p) ((ml f) g)) o
  set q := mu (fun x => tot f x-c) (by fun_prop) p
  have k : ∫ x,(tot f x-c)^2*p x^2=⟪q,q⟫ := by simp [ipn,q,mul_pow]
  have z := nn (q+BB up o g p+BB upᶜ o g p)
  --> z : 0 ≤ ⟪q + BB up o g p + BB upᶜ o g p, q + BB up o g p + BB upᶜ o g p⟫
  ilin at z; simp only [real_inner_comm q] at z
  --> z : 0 ≤ ⟪q, q⟫ + ⟪q, BB up o g p⟫ + ⟪q, BB upᶜ o g p⟫ + (⟪q, BB up o g p⟫ + ⟪BB up o g p, BB up o g p⟫ + ⟪BB upᶜ o g p, BB up o g p⟫) + (⟪q, BB upᶜ o g p⟫ + ⟪BB up o g p, BB upᶜ o g p⟫ + ⟪BB upᶜ o g p, BB upᶜ o g p⟫)
  simp only [Ga_eq,k]
  --> ⊢ ((ga up p) ((ml f) g)) o + ((ga upᶜ p) ((ml f) g)) o - (((ga up p) ((ml f) o)) g + ((ga upᶜ p) ((ml f) o)) g) + l * (((ga up p) o) o + ((ga upᶜ p) o) o) - v * (((ga up p) g2) g2 + ((ga upᶜ p) g2) g2) - … ≤ ⟪q, q⟫ / 2
  linear_combination a+b+d+e+z/2+BB_le S.a S.n no g/2+BB_le S.b S.n no g/2
def Has (u : H1) (v : Fin 3 → H1) := Differentiable ℝ u ∧ ∀ k,Dv (e3 k) u (v k)
lemma lift1 {p} (S : St p) (dp : Differentiable ℝ p) (q : Fin 19 → Fin 3 → HN) (hq : ∀ i k,Dv (eN i k) p (q i k)) {ι : Type} (s : Finset ι) (M : ι → ℝ) (u v : ι → H1) (V : H1) (t c : ℝ)
    (h : ∀ f g,Has f g → 0≤t*∑ k,⟪g k,g k⟫+⟪ml V f,f⟫+c*⟪f,f⟫+∑ j∈s,M j*(⟪v j,f⟫*⟪u j,f⟫)) :
    0≤t*∑ i,∑ k,⟪q i k,q i k⟫+(∫ x,tot V x*p x^2)+19*c+∑ j∈s,M j*Ga p (u j) (v j) := by
  have H i : 0≤t*∑ k,⟪q i k,q i k⟫+⟪mu _ (V.mo.at i) p,p⟫+c*⟪p,p⟫+∑ j∈s,M j*⟪p,ee i (u j) (v j) p⟫ := by
    have := slice_le i De.zero (g := fun x => t*∑ k,q i k x*q i k x+mu _ (V.mo.at i) p x*p x+c*(p x*p x)+∑ j∈s,M j*(p x*ee i (u j) (v j) p x)) (by fun_prop) fun x => by
      --> x : Fin 19 → Space
      --> ⊢ ∫ (y : Space), 0 ≤ ∫ (y : Space), t * ∑ k, ↑(q i k) (update x i y) * ↑(q i k) (update x i y) + ↑((mu (fun x => ↑V (x i)) ⋯) p) (update x i y) * ↑p (update x i y) + c * (↑p (update x i y) * ↑p (update x i y)) + ∑ j ∈ s, M j * (↑p (update x i y) * ↑((ee i (u j) (v j)) p) (update x i y))
      have a := h (sli x i p) (fun k => sli x i (q i k)) ⟨dp.comp fun y => (hasFDerivAt_update x y).differentiableAt,fun k y => by
        --> k : Fin 3;  y : Space
        --> ⊢ HasDerivAt (fun t => ↑((sli x i) p) (y + t • e3 k)) (↑((fun k => (sli x i) (q i k)) k) y) 0
        have e (t:ℝ) : update x i (y+t•e3 k)=update x i y+t•eN i k := by
          funext j; /-> j : Fin 19  ⊢ update x i (y + t • e3 k) j = (update x i y + t • eN i k) j -/ by_cases h : j=i <;> simp [h,eN]
        simp only [sli_ap,e]; /-> ⊢ HasDerivAt (fun t => ↑p (update x i y + t • eN i k)) (↑(q i k) (update x i y)) 0 -/ exact hq i k _⟩
      --> a : 0 ≤ t * ∑ k, ⟪(sli x i) (q i k), (sli x i) (q i k)⟫ + ⟪(ml V) ((sli x i) p), (sli x i) p⟫ + c * ⟪(sli x i) p, (sli x i) p⟫ + ∑ j ∈ s, M j * (⟪v j, (sli x i) p⟫ * ⟪u j, (sli x i) p⟫)
      have e j : ⟪v j,sli x i p⟫*⟪u j,sli x i p⟫=⟪sli x i p,sli x i (ee i (u j) (v j) p)⟫ := by rw [sli_ee,real_inner_smul_right,real_inner_comm (u j)]
      simp only [e] at a
      --> a : 0 ≤ … + ∑ x_1 ∈ s, M x_1 * ⟪(sli x i) p, (sli x i) ((ee i (u x_1) (v x_1)) p)⟫
      simp only [mu_ap,update_self]; simp only [←sli_ap]
      --> ⊢ ∫ (y : Space), 0 ≤ ∫ (y : Space), t * ∑ k, ↑((sli x i) (q i k)) y * ↑((sli x i) (q i k)) y + ↑V y * ↑((sli x i) p) y * ↑((sli x i) p) y + c * (↑((sli x i) p) y * ↑((sli x i) p) y) + ∑ j ∈ s, M j * (↑((sli x i) p) y * ↑((sli x i) ((ee i (u j) (v j)) p)) y)
      simpa (disch := fun_prop) only [iadd,isum,integral_const_mul,ip,integral_zero,ml_ap] using a
    --> this : ∫ (x : Cf), 0 ≤ ∫ (x : Cf), t * ∑ k, ↑(q i k) x * ↑(q i k) x + ↑((mu (fun x => ↑V (x i)) ⋯) p) x * ↑p x + c * (↑p x * ↑p x) + ∑ j ∈ s, M j * (↑p x * ↑((ee i (u j) (v j)) p) x)
    simpa (disch := fun_prop) only [iadd,isum,integral_const_mul,ip,integral_zero] using this
  --> H : ∀ (i : Fin 19), 0 ≤ t * ∑ k, ⟪q i k, q i k⟫ + ⟪(mu (fun x => ↑V (x i)) ⋯) p, p⟫ + c * ⟪p, p⟫ + ∑ j ∈ s, M j * ⟪p, (ee i (u j) (v j)) p⟫
  have e : ∫ x,tot V x*p x^2=∑ i,⟪mu _ (V.mo.at i) p,p⟫ := by rw [←sum_inner]; /-> ⊢ ∫ (x : Cf), tot V x * ↑p x ^ 2 = ⟪∑ i, (mu (fun x => ↑V (x i)) ⋯) p, p⟫ -/ simp [ip,tot,sum_mul,sq,mul_assoc]
  --> e : ∫ (x : Cf), tot V x * ↑p x ^ 2 = ∑ i, ⟪(mu (fun x => ↑V (x i)) ⋯) p, p⟫
  refine (sum_nonneg (s := univ) fun i _ => H i).trans_eq ?_
  --> ⊢ ∑ i, (t * ∑ k, ⟪q i k, q i k⟫ + ⟪(mu (fun x => ↑V (x i)) ⋯) p, p⟫ + c * ⟪p, p⟫ + ∑ j ∈ s, M j * ⟪p, (ee i (u j) (v j)) p⟫) = …
  simp only [sum_add_distrib,e,S.n,Ga,←ga_eq,EE_ap,inner_sum,mul_sum]; rw [sum_comm (t := s)]; /-> ⊢ ∑ x, ∑ i, t * ⟪q x i, q x i⟫ + ∑ x, ⟪(mu (fun x_1 => ↑V (x_1 x)) ⋯) p, p⟫ + ∑ x, c * 1 + ∑ y ∈ s, ∑ x, M y * ⟪p, (ee x (u y) (v y)) p⟫ = ∑ x, ∑ i, t * ⟪q x i, q x i⟫ + ∑ x, ⟪(mu (fun x_1 => ↑V (x_1 x)) ⋯) p, p⟫ + 19 * c + ∑ x ∈ s, ∑ i, M x * ⟪p, (ee i (u x) (v x)) p⟫ -/ simp
end

noncomputable section
open MeasureTheory Finset Real
open scoped RealInnerProductSpace
attribute [-simp] inner_self_eq_norm_sq_to_K
def g1 (a b x : ℝ) := exp (b*x-a*x^2)
def g3 (a b c d : ℝ) (x : Space) := g1 a b (co 0 x)*g1 a c (co 1 x)*g1 a d (co 2 x)
lemma g3_pos (a b c d x) : 0<g3 a b c d x := by unfold g3 g1; /-> ⊢ 0 < rexp (b * co 0 x - a * co 0 x ^ 2) * rexp (c * co 1 x - a * co 1 x ^ 2) * rexp (d * co 2 x - a * co 2 x ^ 2) -/ positivity
lemma nsq (x : Space) : ‖x‖^2=co 0 x^2+co 1 x^2+co 2 x^2 := by simp [EuclideanSpace.real_norm_sq_eq,Fin.sum_univ_three,co]
lemma qbd {a : ℝ} (h : 0<a) (b x : ℝ) : b*x-a*x^2≤b^2/(4*a) := by
  rw [le_div_iff₀ (by positivity)]; nlinarith [sq_nonneg (b-2*a*x)]
lemma g1_de {a} (h : 0<a) (b) : De (g1 a b) := by
  refine ⟨by unfold g1; fun_prop,fun n _ => ⟨exp ((|b|+n)^2/(4*a)),by positivity,fun x => ?_⟩⟩
  --> n : ℝ;  x✝ : 0 ≤ n;  x : ℝ  ⊢ |g1 a b x| ≤ rexp ((|b| + n) ^ 2 / (4 * a)) * rexp (-n * ‖x‖)
  rw [g1,abs_exp,←exp_add,exp_le_exp,norm_eq_abs]
  --> ⊢ b * x - a * x ^ 2 ≤ (|b| + n) ^ 2 / (4 * a) + -n * |x|
  have := qbd h (|b|+n) |x|
  --> this : (|b| + n) * |x| - a * |x| ^ 2 ≤ (|b| + n) ^ 2 / (4 * a)
  rw [sq_abs] at this; /-> this : (|b| + n) * |x| - a * x ^ 2 ≤ (|b| + n) ^ 2 / (4 * a) -/ linarith [le_abs_self (b*x),abs_mul b x]
lemma g3_de {a} (h : 0<a) (b c d) : De (g3 a b c d) := by
  refine ⟨by unfold g3 g1; fun_prop,fun n hn => ?_⟩
  --> n : ℝ;  hn : 0 ≤ n  ⊢ ∃ C, 0 ≤ C ∧ ∀ (x : Space), |g3 a b c d x| ≤ C * rexp (-n * ‖x‖)
  choose C p k using fun b => (g1_de h b).2 n hn
  --> C : ℝ → ℝ;  p : ∀ (b : ℝ), 0 ≤ C b;  k : ∀ (b x : ℝ), |g1 a b x| ≤ C b * rexp (-n * ‖x‖)
  have := p b; have := p c; have := p d
  --> this✝¹ : 0 ≤ C b;  this✝ : 0 ≤ C c;  this : 0 ≤ C d
  refine ⟨C b*C c*C d,by positivity,fun x => ?_⟩
  --> x : Space  ⊢ |g3 a b c d x| ≤ C b * C c * C d * rexp (-n * ‖x‖)
  have : ‖x‖≤‖co 0 x‖+‖co 1 x‖+‖co 2 x‖ := by
    apply le_of_sq_le_sq _ (by positivity)
    --> ⊢ ‖x‖ ^ 2 ≤ (‖co 0 x‖ + ‖co 1 x‖ + ‖co 2 x‖) ^ 2
    have : 0≤|co 0 x| *|co 1 x|+(|co 0 x|+|co 1 x|)*|co 2 x| := by positivity
    simp only [nsq,norm_eq_abs,add_sq,sq_abs]; /-> ⊢ co 0 x ^ 2 + co 1 x ^ 2 + co 2 x ^ 2 ≤ co 0 x ^ 2 + 2 * |co 0 x| * |co 1 x| + co 1 x ^ 2 + 2 * (|co 0 x| + |co 1 x|) * |co 2 x| + co 2 x ^ 2 -/ linarith
  grw [g3,abs_mul,abs_mul,k,k,k,mul_mul_mul_comm (C b),mul_mul_mul_comm (C b*_),←exp_add,←exp_add]
  --> ⊢ C b * C c * C d * rexp (-n * ‖co 0 x‖ + -n * ‖co 1 x‖ + -n * ‖co 2 x‖) ≤ C b * C c * C d * rexp (-n * ‖x‖)
  gcongr; /-> ⊢ -n * ‖co 0 x‖ + -n * ‖co 1 x‖ + -n * ‖co 2 x‖ ≤ -n * ‖x‖ -/ nlinarith
@[fun_prop] lemma g3_cd (a b c d n) : ContDiff ℝ n (fun x => g3 a b c d x) := by unfold g3 g1; /-> ⊢ ContDiff ℝ n fun x => rexp (b * co 0 x - a * co 0 x ^ 2) * rexp (c * co 1 x - a * co 1 x ^ 2) * rexp (d * co 2 x - a * co 2 x ^ 2) -/ fun_prop
lemma g3_mul (a b c d a' b' c' d' x) : g3 a b c d x*g3 a' b' c' d' x=g3 (a+a') (b+b') (c+c') (d+d') x := by
  simp only [g3,g1,←exp_add]; congr 1; /-> ⊢ b * co 0 x - a * co 0 x ^ 2 + (c * co 1 x - a * co 1 x ^ 2) + (d * co 2 x - a * co 2 x ^ 2) + (b' * co 0 x - a' * co 0 x ^ 2 + (c' * co 1 x - a' * co 1 x ^ 2) + (d' * co 2 x - a' * co 2 x ^ 2)) = (b + b') * co 0 x - (a + a') * co 0 x ^ 2 + ((c + c') * co 1 x - (a + a') * co 1 x ^ 2) + ((d + d') * co 2 x - (a + a') * co 2 x ^ 2) -/ ring
def mom (m v : ℝ) : ℕ → ℝ
  | 0 => 1
  | 1 => m
  | n+2 => m*mom m v (n+1)+(n+1)*v*mom m v n
lemma mom1 {a} (h : 0<a) (b n) : ∫ x,x^n*g1 a b x=mom (b/(2*a)) (1/(2*a)) n*(√(π/a)*exp (b^2/(4*a))) := by
  have d := g1_de h b
  --> d : De (g1 a b)
  have mi : Mo (fun x:ℝ => x) := Mo.lin (.id ℝ ℝ)
  have D (n:ℕ) : De (fun x => x^n*g1 a b x) := .mul (mi.pow n) d
  have R (n:ℕ) : ∫ x,x^(n+1)*g1 a b x=b/(2*a)*(∫ x,x^n*g1 a b x)+n*(1/(2*a))*∫ x,x^(n-1)*g1 a b x := by
    have C c n := De.mul (.const c) (D n)
    --> C : ∀ (c : ℝ) (n : ℕ), De fun x => c * (x ^ n * g1 a b x)
    have := Dv.zero (e := (1:ℝ)) (fun x => by
      --> x : ℝ
      --> ⊢ HasDerivAt (fun t => (x + t • 1) ^ n * g1 a b (x + t • 1)) (b * (x ^ n * g1 a b x) + ↑n * (x ^ (n - 1) * g1 a b x) - 2 * a * (x ^ (n + 1) * g1 a b x)) 0
      have i := (hasDerivAt_mul_const (x := (0:ℝ)) (1:ℝ)).const_add x
      --> i : HasDerivAt (fun x_1 => x + x_1 * 1) 1 0
      refine ((i.fun_pow n).fun_mul ((i.const_mul b).fun_sub ((i.fun_pow 2).const_mul a)).exp).congr_deriv ?_
      --> ⊢ ↑n * (x + 0 * 1) ^ (n - 1) * 1 * rexp (b * (x + 0 * 1) - a * (x + 0 * 1) ^ 2) + (x + 0 * 1) ^ n * (rexp (b * (x + 0 * 1) - a * (x + 0 * 1) ^ 2) * (b * 1 - a * (↑2 * (x + 0 * 1) ^ (2 - 1) * 1))) = … - 2 * a * (x ^ (n + 1) * g1 a b x)
      simp [g1]; ring) (D n) (((C b n).add (C n (n-1))).sub (C (2*a) (n+1)))
    --> this : ∫ (x : ℝ), b * (x ^ n * g1 a b x) + ↑n * (x ^ (n - 1) * g1 a b x) - 2 * a * (x ^ (n + 1) * g1 a b x) = 0
    rw [isub ((C _ _).add (C _ _)) (C _ _),iadd (C _ _) (C _ _)] at this
    --> this : ((∫ (x : ℝ), b * (x ^ n * g1 a b x)) + ∫ (x : ℝ), ↑n * (x ^ (n - 1) * g1 a b x)) - ∫ (x : ℝ), 2 * a * (x ^ (n + 1) * g1 a b x) = 0
    simp only [integral_const_mul] at this; field_simp; /-> this : ((b * ∫ (a_1 : ℝ), a_1 ^ n * g1 a b a_1) + ↑n * ∫ (a_1 : ℝ), a_1 ^ (n - 1) * g1 a b a_1) - 2 * a * ∫ (a_1 : ℝ), a_1 ^ (n + 1) * g1 a b a_1 = 0  ⊢ (∫ (x : ℝ), x ^ (n + 1) * g1 a b x) * 2 * a = (b * ∫ (x : ℝ), x ^ n * g1 a b x) + ↑n * ∫ (x : ℝ), x ^ (n - 1) * g1 a b x -/ linarith
  have Z : ∫ x,x^0*g1 a b x=√(π/a)*exp (b^2/(4*a)) := by
    rw [←integral_add_right_eq_self _ (b/(2*a)),←integral_gaussian,←integral_mul_const]
    --> ⊢ ∫ (x : ℝ), (x + b / (2 * a)) ^ 0 * g1 a b (x + b / (2 * a)) ∂volume = ∫ (a_1 : ℝ), rexp (-a * a_1 ^ 2) * rexp (b ^ 2 / (4 * a))
    congr 1; ext x; rw [pow_zero,one_mul,g1,←exp_add]; congr 1; field_simp; /-> x : ℝ  ⊢ (x * 2 * a + b) * (b * 2 - (x * 2 * a + b)) * 4 = 2 ^ 2 * (-(x ^ 2 * a ^ 2 * 4) + b ^ 2) -/ ring
  induction n using Nat.twoStepInduction with
  --> ⊢ ∫ (x : ℝ), x ^ 0 * g1 a b x = mom (b / (2 * a)) (1 / (2 * a)) 0 * (√(π / a) * rexp (b ^ 2 / (4 * a)))
  | zero => rw [Z,mom,one_mul]
  --> ⊢ ∫ (x : ℝ), x ^ 1 * g1 a b x = mom (b / (2 * a)) (1 / (2 * a)) 1 * (√(π / a) * rexp (b ^ 2 / (4 * a)))
  | one => rw [R 0,Z]; /-> ⊢ b / (2 * a) * (√(π / a) * rexp (b ^ 2 / (4 * a))) + ↑0 * (1 / (2 * a)) * (√(π / a) * rexp (b ^ 2 / (4 * a))) = … -/ simp [mom]
  --> p : ∫ (x : ℝ), x ^ n * g1 a b x = mom (b / (2 * a)) (1 / (2 * a)) n * (√(π / a) * rexp (b ^ 2 / (4 * a)))
  --> q : ∫ (x : ℝ), x ^ (n + 1) * g1 a b x = mom (b / (2 * a)) (1 / (2 * a)) (n + 1) * (√(π / a) * rexp (b ^ 2 / (4 * a)))
  --> ⊢ ∫ (x : ℝ), x ^ (n + 2) * g1 a b x = mom (b / (2 * a)) (1 / (2 * a)) (n + 2) * (√(π / a) * rexp (b ^ 2 / (4 * a)))
  | more n p q => rw [R,q,Nat.add_sub_cancel,p,mom]; push_cast; /-> ⊢ b / (2 * a) * (mom (b / (2 * a)) (1 / (2 * a)) (n + 1) * (√(π / a) * rexp (b ^ 2 / (4 * a)))) + (↑n + 1) * (1 / (2 * a)) * (mom (b / (2 * a)) (1 / (2 * a)) n * (√(π / a) * rexp (b ^ 2 / (4 * a)))) = (b / (2 * a) * mom (b / (2 * a)) (1 / (2 * a)) (n + 1) + (↑n + 1) * (1 / (2 * a)) * mom (b / (2 * a)) (1 / (2 * a)) n) * (√(π / a) * rexp (b ^ 2 / (4 * a))) -/ ring
def I0 (a s : ℝ) := π*√π*exp (s/(4*a))/(a*√a)
lemma I0_pos {a} (h : 0<a) (s) : 0<I0 a s := by unfold I0; /-> ⊢ 0 < π * √π * rexp (s / (4 * a)) / (a * √a) -/ positivity
abbrev Pl := List (ℝ×ℕ×ℕ×ℕ)
def pev (l : Pl) (x : Space) := (l.map fun t => t.1*(co 0 x^t.2.1*co 1 x^t.2.2.1*co 2 x^t.2.2.2)).sum
def pmul (l k : Pl) : Pl := l.flatMap fun s => k.map fun t => (s.1*t.1,s.2.1+t.2.1,s.2.2.1+t.2.2.1,s.2.2.2+t.2.2.2)
lemma pev_nil (x) : pev [] x=0 := rfl
lemma pev_cons (t l x) : pev (t::l) x=t.1*(co 0 x^t.2.1*co 1 x^t.2.2.1*co 2 x^t.2.2.2)+pev l x := rfl
lemma pev_mul (l k x) : pev (pmul l k) x=pev l x*pev k x := by
  induction l with
  --> ⊢ pev (pmul [] k) x = pev [] x * pev k x
  | nil => simp [pev,pmul]
  | cons s l h =>
    --> s : ℝ × ℕ × ℕ × ℕ;  l : List (ℝ × ℕ × ℕ × ℕ);  h : pev (pmul l k) x = pev l x * pev k x
    --> ⊢ pev (pmul (s :: l) k) x = pev (s :: l) x * pev k x
    rw [pev_cons,add_mul,←h]; simp only [pev,pmul,List.flatMap_cons,List.map_append,List.sum_append,List.map_map,←List.sum_map_mul_left]
    congr 3; ext t; simp; /-> t : ℝ × ℕ × ℕ × ℕ  ⊢ s.1 * t.1 * (co 0 x ^ (s.2.1 + t.2.1) * co 1 x ^ (s.2.2.1 + t.2.2.1) * co 2 x ^ (s.2.2.2 + t.2.2.2)) = s.1 * (co 0 x ^ s.2.1 * co 1 x ^ s.2.2.1 * co 2 x ^ s.2.2.2) * (t.1 * (co 0 x ^ t.2.1 * co 1 x ^ t.2.2.1 * co 2 x ^ t.2.2.2)) -/ ring
@[fun_prop] lemma pev_mo (l) : Mo (fun x => pev l x) := by
  induction l <;> simp only [pev_nil,pev_cons] <;> fun_prop
def pex (l : Pl) (x y z v : ℝ) := (l.map fun t => t.1*(mom x v t.2.1*mom y v t.2.2.1*mom z v t.2.2.2)).sum
lemma pint {a} (h : 0<a) (b c d l) : ∫ x,pev l x*g3 a b c d x=pex l (b/(2*a)) (c/(2*a)) (d/(2*a)) (1/(2*a))*I0 a (b^2+c^2+d^2) := by
  have D := g3_de h b c d
  --> D : De (g3 a b c d)
  induction l with
  --> ⊢ ∫ (x : Space), pev [] x * g3 a b c d x = pex [] (b / (2 * a)) (c / (2 * a)) (d / (2 * a)) (1 / (2 * a)) * I0 a (b ^ 2 + c ^ 2 + d ^ 2)
  | nil => simp [pev,pex]
  | cons t l k =>
    --> t : ℝ × ℕ × ℕ × ℕ;  l : List (ℝ × ℕ × ℕ × ℕ)
    --> k : ∫ (x : Space), pev l x * g3 a b c d x = pex l (b / (2 * a)) (c / (2 * a)) (d / (2 * a)) (1 / (2 * a)) * I0 a (b ^ 2 + c ^ 2 + d ^ 2)
    --> ⊢ ∫ (x : Space), pev (t :: l) x * g3 a b c d x = pex (t :: l) (b / (2 * a)) (c / (2 * a)) (d / (2 * a)) (1 / (2 * a)) * I0 a (b ^ 2 + c ^ 2 + d ^ 2)
    obtain ⟨s,i,j,n⟩ := t
    --> s : ℝ;  i j n : ℕ
    --> ⊢ ∫ (x : Space), pev ((s, i, j, n) :: l) x * g3 a b c d x = pex ((s, i, j, n) :: l) (b / (2 * a)) (c / (2 * a)) (d / (2 * a)) (1 / (2 * a)) * I0 a (b ^ 2 + c ^ 2 + d ^ 2)
    have : ∫ x,(co 0 x^i*co 1 x^j*co 2 x^n)*g3 a b c d x=(∫ x,x^i*g1 a b x)*(∫ x,x^j*g1 a c x)*∫ x,x^n*g1 a d x := by
      have := integral_fintype_prod_volume_eq_prod ![fun x => x^i*g1 a b x,fun x => x^j*g1 a c x,fun x => x^n*g1 a d x]
      --> this : ∫ (x : Fin (Nat.succ 0).succ.succ → ℝ), ∏ i_1, ![fun x => x ^ i * g1 a b x, fun x => x ^ j * g1 a c x, fun x => x ^ n * g1 a d x] i_1 (x i_1) = ∏ i_1, ∫ (x : ℝ), ![fun x => x ^ i * g1 a b x, fun x => x ^ j * g1 a c x, fun x => x ^ n * g1 a d x] i_1 x
      simp only [Fin.prod_univ_three] at this
      refine Eq.trans ?_ this
      --> ⊢ … = ∫ (x : Fin (Nat.succ 0).succ.succ → ℝ), ![fun x => x ^ i * g1 a b x, fun x => x ^ j * g1 a c x, fun x => x ^ n * g1 a d x] 0 (x 0) * ![fun x => x ^ i * g1 a b x, fun x => x ^ j * g1 a c x, fun x => x ^ n * g1 a d x] 1 (x 1) * ![fun x => x ^ i * g1 a b x, fun x => x ^ j * g1 a c x, fun x => x ^ n * g1 a d x] 2 (x 2)
      rw [←(PiLp.volume_preserving_toLp (Fin 3)).integral_comp (MeasurableEquiv.toLp 2 _).measurableEmbedding]
      --> ⊢ ∫ (x : Fin 3 → ℝ), co 0 (WithLp.toLp 2 x) ^ i * co 1 (WithLp.toLp 2 x) ^ j * co 2 (WithLp.toLp 2 x) ^ n * g3 a b c d (WithLp.toLp 2 x) ∂volume = …
      congr 1; ext x; simp [co,g3]; /-> x : Fin 3 → ℝ  ⊢ x 0 ^ i * x 1 ^ j * x 2 ^ n * (g1 a b (x 0) * g1 a c (x 1) * g1 a d (x 2)) = x 0 ^ i * g1 a b (x 0) * (x 1 ^ j * g1 a c (x 1)) * (x 2 ^ n * g1 a d (x 2)) -/ ring
    have e : I0 a (b^2+c^2+d^2)=√(π/a)^2*√(π/a)*(exp (b^2/(4*a))*exp (c^2/(4*a))*exp (d^2/(4*a))) := by
      rw [sq_sqrt (by positivity),sqrt_div pi_pos.le,I0]; simp only [add_div,exp_add]; /-> ⊢ π * √π * … / (a * √a) = π / a * (√π / √a) * (rexp (b ^ 2 / (4 * a)) * rexp (c ^ 2 / (4 * a)) * rexp (d ^ 2 / (4 * a))) -/ ring
    simp only [pev_cons,add_mul,mul_assoc s]
    --> ⊢ ∫ (x : Space), s * (co 0 x ^ i * co 1 x ^ j * co 2 x ^ n * g3 a b c d x) + pev l x * g3 a b c d x = …
    rw [iadd (by fun_prop) (by fun_prop),k,integral_const_mul,this]
    --> ⊢ s * (((∫ (x : ℝ), x ^ i * g1 a b x) * ∫ (x : ℝ), x ^ j * g1 a c x) * ∫ (x : ℝ), x ^ n * g1 a d x) + pex l (b / (2 * a)) (c / (2 * a)) (d / (2 * a)) (1 / (2 * a)) * I0 a (b ^ 2 + c ^ 2 + d ^ 2) = …
    simp only [mom1 h,pex,List.map_cons,List.sum_cons,e]; ring
lemma pint' {a} (h : 0<a) (b c d l) {f : Space → ℝ} {r} (e : ∀ x,f x=pev l x*g3 a b c d x) (k : pex l (b/(2*a)) (c/(2*a)) (d/(2*a)) (1/(2*a))*I0 a (b^2+c^2+d^2)=r) : ∫ x,f x=r := by
  simp only [e,pint h,k]
def rh (x : Space) := co 0 x^2+co 1 x^2
@[fun_prop] lemma rh_mo : Mo rh := by unfold rh; /-> ⊢ Mo fun x => co 0 x ^ 2 + co 1 x ^ 2 -/ fun_prop
def rl : ℕ → Pl
  | 0 => [(1,0,0,0)]
  | n+1 => pmul (rl n) [(1,2,0,0),(1,0,2,0)]
lemma rl_ev (n x) : pev (rl n) x=rh x^n := by
  induction n <;> simp [rl,pev_mul,pev_cons,pev_nil, * ,rh,pow_succ]
def hm (h : ℕ) := (h+1)/2
lemma hm_lt {h} (k : h<7) : hm h<4 := by unfold hm; /-> ⊢ (h + 1) / 2 < 4 -/ omega
def hl : ℕ → Pl
  | 0 => [(1,0,0,0)]
  | 1 => [(√2,1,0,0)]
  | 2 => [(√2,0,1,0)]
  | 3 => [(√2,2,0,0),(-√2,0,2,0)]
  | 4 => [(2*√2,1,1,0)]
  | 5 => [(√2,3,0,0),(-3*√2,1,2,0)]
  | 6 => [(3*√2,2,1,0),(-√2,0,3,0)]
  | _ => []
def Ph (h : ℕ) (x : Space) := pev (hl h) x
@[fun_prop] lemma Ph_mo (h) : Mo (fun x => Ph h x) := pev_mo _
@[simp] lemma Ph0 (x) : Ph 0 x=1 := by simp [Ph,hl,pev]
def ro : Space →ₗ[ℝ] Space where
  toFun x := !₂[(3*x 0-4*x 1)/5,(4*x 0+3*x 1)/5,x 2]
  map_add' x y := by ext i; /-> i : Fin 3  ⊢ !₂[(3 * (x + y).ofLp 0 - 4 * (x + y).ofLp 1) / 5, (4 * (x + y).ofLp 0 + 3 * (x + y).ofLp 1) / 5, (x + y).ofLp 2].ofLp i = (!₂[(3 * x.ofLp 0 - 4 * x.ofLp 1) / 5, (4 * x.ofLp 0 + 3 * x.ofLp 1) / 5, x.ofLp 2] + !₂[(3 * y.ofLp 0 - 4 * y.ofLp 1) / 5, (4 * y.ofLp 0 + 3 * y.ofLp 1) / 5, y.ofLp 2]).ofLp i -/ fin_cases i <;> simp <;> ring
  map_smul' x y := by ext i; /-> i : Fin 3  ⊢ !₂[(3 * (x • y).ofLp 0 - 4 * (x • y).ofLp 1) / 5, (4 * (x • y).ofLp 0 + 3 * (x • y).ofLp 1) / 5, (x • y).ofLp 2].ofLp i = ((RingHom.id ℝ) x • !₂[(3 * y.ofLp 0 - 4 * y.ofLp 1) / 5, (4 * y.ofLp 0 + 3 * y.ofLp 1) / 5, y.ofLp 2]).ofLp i -/ fin_cases i <;> simp <;> ring
lemma ro0 (x) : co 0 (ro x)=(3*co 0 x-4*co 1 x)/5 := rfl
lemma ro1 (x) : co 1 (ro x)=(4*co 0 x+3*co 1 x)/5 := rfl
lemma ro2 (x) : co 2 (ro x)=co 2 x := rfl
lemma ro_rh (x) : rh (ro x)=rh x := by simp only [rh,ro0,ro1]; /-> ⊢ ((3 * co 0 x - 4 * co 1 x) / 5) ^ 2 + ((4 * co 0 x + 3 * co 1 x) / 5) ^ 2 = co 0 x ^ 2 + co 1 x ^ 2 -/ ring
lemma ro_g (a b x) : g3 a 0 0 b (ro x)=g3 a 0 0 b x := by simp only [g3,g1,←exp_add,ro0,ro1,ro2]; congr 1; /-> ⊢ 0 * ((3 * co 0 x - 4 * co 1 x) / 5) - a * ((3 * co 0 x - 4 * co 1 x) / 5) ^ 2 + (0 * ((4 * co 0 x + 3 * co 1 x) / 5) - a * ((4 * co 0 x + 3 * co 1 x) / 5) ^ 2) + (b * co 2 x - a * co 2 x ^ 2) = 0 * co 0 x - a * co 0 x ^ 2 + (0 * co 1 x - a * co 1 x ^ 2) + (b * co 2 x - a * co 2 x ^ 2) -/ ring
lemma ro_mp : MeasurePreserving ro := by
  refine presv ro ((injective_iff_map_eq_zero _).2 fun x h => ?_) _ (g3_de one_pos 0 0 0).1 (ro_g 1 0) ((g3_de one_pos 0 0 0).pos (g3_pos _ _ _ _)).ne'
  --> x : Space;  h : ro x = 0  ⊢ x = 0
  have : ‖x‖^2=‖ro x‖^2 := by simp only [nsq,ro0,ro1,ro2]; /-> ⊢ co 0 x ^ 2 + co 1 x ^ 2 + co 2 x ^ 2 = ((3 * co 0 x - 4 * co 1 x) / 5) ^ 2 + ((4 * co 0 x + 3 * co 1 x) / 5) ^ 2 + co 2 x ^ 2 -/ ring
  simpa [h] using this
macro "orth_t" : tactic => `(tactic| (intro x; norm_num [Ph,hl,pev_cons,pev_nil,hm,rh,ro0,ro1] <;> ring_nf <;> norm_num <;> ring))
lemma cob {h k} (a : h<7) (b : k<7) : ∃ q : Space → ℝ,Mo q ∧ ∀ x,Ph h x*Ph k x=(if h=k then 1 else 0)*rh x^hm h+(q (ro x)-q x) := by
  interval_cases h <;> interval_cases k
  --> a b : 0 < 7
  --> ⊢ ∃ q, Mo q ∧ ∀ (x : Space), Ph 0 x * Ph 0 x = (if 0 = 0 then 1 else 0) * rh x ^ hm 0 + (q (ro x) - q x)
  · exact ⟨fun x => 1*((0)*co 0 x^0*co 1 x^0),by fun_prop,by orth_t⟩
  --> a : 0 < 7;  b : 1 < 7
  --> ⊢ ∃ q, Mo q ∧ ∀ (x : Space), Ph 0 x * Ph 1 x = (if 0 = 1 then 1 else 0) * rh x ^ hm 0 + (q (ro x) - q x)
  · exact ⟨fun x => √2*((-1/2)*co 0 x^1*co 1 x^0+(1)*co 0 x^0*co 1 x^1),by fun_prop,by orth_t⟩
  --> a : 0 < 7;  b : 2 < 7
  --> ⊢ ∃ q, Mo q ∧ ∀ (x : Space), Ph 0 x * Ph 2 x = (if 0 = 2 then 1 else 0) * rh x ^ hm 0 + (q (ro x) - q x)
  · exact ⟨fun x => √2*((-1)*co 0 x^1*co 1 x^0+(-1/2)*co 0 x^0*co 1 x^1),by fun_prop,by orth_t⟩
  --> a : 0 < 7;  b : 3 < 7
  --> ⊢ ∃ q, Mo q ∧ ∀ (x : Space), Ph 0 x * Ph 3 x = (if 0 = 3 then 1 else 0) * rh x ^ hm 0 + (q (ro x) - q x)
  · exact ⟨fun x => √2*((3/4)*co 0 x^1*co 1 x^1+(1)*co 0 x^0*co 1 x^2),by fun_prop,by orth_t⟩
  --> a : 0 < 7;  b : 4 < 7
  --> ⊢ ∃ q, Mo q ∧ ∀ (x : Space), Ph 0 x * Ph 4 x = (if 0 = 4 then 1 else 0) * rh x ^ hm 0 + (q (ro x) - q x)
  · exact ⟨fun x => √2*((-1)*co 0 x^1*co 1 x^1+(3/4)*co 0 x^0*co 1 x^2),by fun_prop,by orth_t⟩
  --> a : 0 < 7;  b : 5 < 7
  --> ⊢ ∃ q, Mo q ∧ ∀ (x : Space), Ph 0 x * Ph 5 x = (if 0 = 5 then 1 else 0) * rh x ^ hm 0 + (q (ro x) - q x)
  · exact ⟨fun x => √2*((-1/2)*co 0 x^3*co 1 x^0+(3/11)*co 0 x^2*co 1 x^1+(3/2)*co 0 x^1*co 1 x^2+(-1/11)*co 0 x^0*co 1 x^3),by fun_prop,by orth_t⟩
  --> a : 0 < 7;  b : 6 < 7
  --> ⊢ ∃ q, Mo q ∧ ∀ (x : Space), Ph 0 x * Ph 6 x = (if 0 = 6 then 1 else 0) * rh x ^ hm 0 + (q (ro x) - q x)
  · exact ⟨fun x => √2*((-1/11)*co 0 x^3*co 1 x^0+(-3/2)*co 0 x^2*co 1 x^1+(3/11)*co 0 x^1*co 1 x^2+(1/2)*co 0 x^0*co 1 x^3),by fun_prop,by orth_t⟩
  --> a : 1 < 7;  b : 0 < 7
  --> ⊢ ∃ q, Mo q ∧ ∀ (x : Space), Ph 1 x * Ph 0 x = (if 1 = 0 then 1 else 0) * rh x ^ hm 1 + (q (ro x) - q x)
  · exact ⟨fun x => √2*((-1/2)*co 0 x^1*co 1 x^0+(1)*co 0 x^0*co 1 x^1),by fun_prop,by orth_t⟩
  --> a b : 1 < 7
  --> ⊢ ∃ q, Mo q ∧ ∀ (x : Space), Ph 1 x * Ph 1 x = (if 1 = 1 then 1 else 0) * rh x ^ hm 1 + (q (ro x) - q x)
  · exact ⟨fun x => 2*((3/8)*co 0 x^1*co 1 x^1+(1/2)*co 0 x^0*co 1 x^2),by fun_prop,by orth_t⟩
  --> a : 1 < 7;  b : 2 < 7
  --> ⊢ ∃ q, Mo q ∧ ∀ (x : Space), Ph 1 x * Ph 2 x = (if 1 = 2 then 1 else 0) * rh x ^ hm 1 + (q (ro x) - q x)
  · exact ⟨fun x => 2*((-1/2)*co 0 x^1*co 1 x^1+(3/8)*co 0 x^0*co 1 x^2),by fun_prop,by orth_t⟩
  --> a : 1 < 7;  b : 3 < 7
  --> ⊢ ∃ q, Mo q ∧ ∀ (x : Space), Ph 1 x * Ph 3 x = (if 1 = 3 then 1 else 0) * rh x ^ hm 1 + (q (ro x) - q x)
  · exact ⟨fun x => 2*((-1/2)*co 0 x^3*co 1 x^0+(7/11)*co 0 x^2*co 1 x^1+(1/2)*co 0 x^1*co 1 x^2+(5/11)*co 0 x^0*co 1 x^3),by fun_prop,by orth_t⟩
  --> a : 1 < 7;  b : 4 < 7
  --> ⊢ ∃ q, Mo q ∧ ∀ (x : Space), Ph 1 x * Ph 4 x = (if 1 = 4 then 1 else 0) * rh x ^ hm 1 + (q (ro x) - q x)
  · exact ⟨fun x => 2*((-6/11)*co 0 x^3*co 1 x^0+(-1)*co 0 x^2*co 1 x^1+(-4/11)*co 0 x^1*co 1 x^2),by fun_prop,by orth_t⟩
  --> a : 1 < 7;  b : 5 < 7
  --> ⊢ ∃ q, Mo q ∧ ∀ (x : Space), Ph 1 x * Ph 5 x = (if 1 = 5 then 1 else 0) * rh x ^ hm 1 + (q (ro x) - q x)
  · exact ⟨fun x => 2*((1/12)*co 0 x^3*co 1 x^1+(5/2)*co 0 x^2*co 1 x^2+(2/3)*co 0 x^1*co 1 x^3+(1/2)*co 0 x^0*co 1 x^4),by fun_prop,by orth_t⟩
  --> a : 1 < 7;  b : 6 < 7
  --> ⊢ ∃ q, Mo q ∧ ∀ (x : Space), Ph 1 x * Ph 6 x = (if 1 = 6 then 1 else 0) * rh x ^ hm 1 + (q (ro x) - q x)
  · exact ⟨fun x => 2*((-3/2)*co 0 x^3*co 1 x^1+(-5/24)*co 0 x^2*co 1 x^2+(1/2)*co 0 x^1*co 1 x^3+(3/8)*co 0 x^0*co 1 x^4),by fun_prop,by orth_t⟩
  --> a : 2 < 7;  b : 0 < 7
  --> ⊢ ∃ q, Mo q ∧ ∀ (x : Space), Ph 2 x * Ph 0 x = (if 2 = 0 then 1 else 0) * rh x ^ hm 2 + (q (ro x) - q x)
  · exact ⟨fun x => √2*((-1)*co 0 x^1*co 1 x^0+(-1/2)*co 0 x^0*co 1 x^1),by fun_prop,by orth_t⟩
  --> a : 2 < 7;  b : 1 < 7
  --> ⊢ ∃ q, Mo q ∧ ∀ (x : Space), Ph 2 x * Ph 1 x = (if 2 = 1 then 1 else 0) * rh x ^ hm 2 + (q (ro x) - q x)
  · exact ⟨fun x => 2*((-1/2)*co 0 x^1*co 1 x^1+(3/8)*co 0 x^0*co 1 x^2),by fun_prop,by orth_t⟩
  --> a b : 2 < 7
  --> ⊢ ∃ q, Mo q ∧ ∀ (x : Space), Ph 2 x * Ph 2 x = (if 2 = 2 then 1 else 0) * rh x ^ hm 2 + (q (ro x) - q x)
  · exact ⟨fun x => 2*((-3/8)*co 0 x^1*co 1 x^1+(-1/2)*co 0 x^0*co 1 x^2),by fun_prop,by orth_t⟩
  --> a : 2 < 7;  b : 3 < 7
  --> ⊢ ∃ q, Mo q ∧ ∀ (x : Space), Ph 2 x * Ph 3 x = (if 2 = 3 then 1 else 0) * rh x ^ hm 2 + (q (ro x) - q x)
  · exact ⟨fun x => 2*((5/11)*co 0 x^3*co 1 x^0+(-1/2)*co 0 x^2*co 1 x^1+(7/11)*co 0 x^1*co 1 x^2+(1/2)*co 0 x^0*co 1 x^3),by fun_prop,by orth_t⟩
  --> a : 2 < 7;  b : 4 < 7
  --> ⊢ ∃ q, Mo q ∧ ∀ (x : Space), Ph 2 x * Ph 4 x = (if 2 = 4 then 1 else 0) * rh x ^ hm 2 + (q (ro x) - q x)
  · exact ⟨fun x => 2*((4/11)*co 0 x^2*co 1 x^1+(-1)*co 0 x^1*co 1 x^2+(6/11)*co 0 x^0*co 1 x^3),by fun_prop,by orth_t⟩
  --> a : 2 < 7;  b : 5 < 7
  --> ⊢ ∃ q, Mo q ∧ ∀ (x : Space), Ph 2 x * Ph 5 x = (if 2 = 5 then 1 else 0) * rh x ^ hm 2 + (q (ro x) - q x)
  · exact ⟨fun x => 2*((-1/2)*co 0 x^3*co 1 x^1+(-23/24)*co 0 x^2*co 1 x^2+(3/2)*co 0 x^1*co 1 x^3+(-3/8)*co 0 x^0*co 1 x^4),by fun_prop,by orth_t⟩
  --> a : 2 < 7;  b : 6 < 7
  --> ⊢ ∃ q, Mo q ∧ ∀ (x : Space), Ph 2 x * Ph 6 x = (if 2 = 6 then 1 else 0) * rh x ^ hm 2 + (q (ro x) - q x)
  · exact ⟨fun x => 2*((2/3)*co 0 x^3*co 1 x^1+(-3/2)*co 0 x^2*co 1 x^2+(1/12)*co 0 x^1*co 1 x^3+(1/2)*co 0 x^0*co 1 x^4),by fun_prop,by orth_t⟩
  --> a : 3 < 7;  b : 0 < 7
  --> ⊢ ∃ q, Mo q ∧ ∀ (x : Space), Ph 3 x * Ph 0 x = (if 3 = 0 then 1 else 0) * rh x ^ hm 3 + (q (ro x) - q x)
  · exact ⟨fun x => √2*((3/4)*co 0 x^1*co 1 x^1+(1)*co 0 x^0*co 1 x^2),by fun_prop,by orth_t⟩
  --> a : 3 < 7;  b : 1 < 7
  --> ⊢ ∃ q, Mo q ∧ ∀ (x : Space), Ph 3 x * Ph 1 x = (if 3 = 1 then 1 else 0) * rh x ^ hm 3 + (q (ro x) - q x)
  · exact ⟨fun x => 2*((-1/2)*co 0 x^3*co 1 x^0+(7/11)*co 0 x^2*co 1 x^1+(1/2)*co 0 x^1*co 1 x^2+(5/11)*co 0 x^0*co 1 x^3),by fun_prop,by orth_t⟩
  --> a : 3 < 7;  b : 2 < 7
  --> ⊢ ∃ q, Mo q ∧ ∀ (x : Space), Ph 3 x * Ph 2 x = (if 3 = 2 then 1 else 0) * rh x ^ hm 3 + (q (ro x) - q x)
  · exact ⟨fun x => 2*((5/11)*co 0 x^3*co 1 x^0+(-1/2)*co 0 x^2*co 1 x^1+(7/11)*co 0 x^1*co 1 x^2+(1/2)*co 0 x^0*co 1 x^3),by fun_prop,by orth_t⟩
  --> a b : 3 < 7
  --> ⊢ ∃ q, Mo q ∧ ∀ (x : Space), Ph 3 x * Ph 3 x = (if 3 = 3 then 1 else 0) * rh x ^ hm 3 + (q (ro x) - q x)
  · exact ⟨fun x => 2*((-7/24)*co 0 x^3*co 1 x^1+(2)*co 0 x^2*co 1 x^2+(7/24)*co 0 x^1*co 1 x^3),by fun_prop,by orth_t⟩
  --> a : 3 < 7;  b : 4 < 7
  --> ⊢ ∃ q, Mo q ∧ ∀ (x : Space), Ph 3 x * Ph 4 x = (if 3 = 4 then 1 else 0) * rh x ^ hm 3 + (q (ro x) - q x)
  · exact ⟨fun x => 2*((-1)*co 0 x^3*co 1 x^1+(-7/12)*co 0 x^2*co 1 x^2+(1)*co 0 x^1*co 1 x^3),by fun_prop,by orth_t⟩
  --> a : 3 < 7;  b : 5 < 7
  --> ⊢ ∃ q, Mo q ∧ ∀ (x : Space), Ph 3 x * Ph 5 x = (if 3 = 5 then 1 else 0) * rh x ^ hm 3 + (q (ro x) - q x)
  · exact ⟨fun x => 2*((-1/2)*co 0 x^5*co 1 x^0+(-27/41)*co 0 x^4*co 1 x^1+(2)*co 0 x^3*co 1 x^2+(136/41)*co 0 x^2*co 1 x^3+(-3/2)*co 0 x^1*co 1 x^4+(11/41)*co 0 x^0*co 1 x^5),by fun_prop,by orth_t⟩
  --> a : 3 < 7;  b : 6 < 7
  --> ⊢ ∃ q, Mo q ∧ ∀ (x : Space), Ph 3 x * Ph 6 x = (if 3 = 6 then 1 else 0) * rh x ^ hm 3 + (q (ro x) - q x)
  · exact ⟨fun x => 2*((-11/41)*co 0 x^5*co 1 x^0+(-3/2)*co 0 x^4*co 1 x^1+(-136/41)*co 0 x^3*co 1 x^2+(2)*co 0 x^2*co 1 x^3+(27/41)*co 0 x^1*co 1 x^4+(-1/2)*co 0 x^0*co 1 x^5),by fun_prop,by orth_t⟩
  --> a : 4 < 7;  b : 0 < 7
  --> ⊢ ∃ q, Mo q ∧ ∀ (x : Space), Ph 4 x * Ph 0 x = (if 4 = 0 then 1 else 0) * rh x ^ hm 4 + (q (ro x) - q x)
  · exact ⟨fun x => √2*((-1)*co 0 x^1*co 1 x^1+(3/4)*co 0 x^0*co 1 x^2),by fun_prop,by orth_t⟩
  --> a : 4 < 7;  b : 1 < 7
  --> ⊢ ∃ q, Mo q ∧ ∀ (x : Space), Ph 4 x * Ph 1 x = (if 4 = 1 then 1 else 0) * rh x ^ hm 4 + (q (ro x) - q x)
  · exact ⟨fun x => 2*((-6/11)*co 0 x^3*co 1 x^0+(-1)*co 0 x^2*co 1 x^1+(-4/11)*co 0 x^1*co 1 x^2),by fun_prop,by orth_t⟩
  --> a : 4 < 7;  b : 2 < 7
  --> ⊢ ∃ q, Mo q ∧ ∀ (x : Space), Ph 4 x * Ph 2 x = (if 4 = 2 then 1 else 0) * rh x ^ hm 4 + (q (ro x) - q x)
  · exact ⟨fun x => 2*((4/11)*co 0 x^2*co 1 x^1+(-1)*co 0 x^1*co 1 x^2+(6/11)*co 0 x^0*co 1 x^3),by fun_prop,by orth_t⟩
  --> a : 4 < 7;  b : 3 < 7
  --> ⊢ ∃ q, Mo q ∧ ∀ (x : Space), Ph 4 x * Ph 3 x = (if 4 = 3 then 1 else 0) * rh x ^ hm 4 + (q (ro x) - q x)
  · exact ⟨fun x => 2*((-1)*co 0 x^3*co 1 x^1+(-7/12)*co 0 x^2*co 1 x^2+(1)*co 0 x^1*co 1 x^3),by fun_prop,by orth_t⟩
  --> a b : 4 < 7
  --> ⊢ ∃ q, Mo q ∧ ∀ (x : Space), Ph 4 x * Ph 4 x = (if 4 = 4 then 1 else 0) * rh x ^ hm 4 + (q (ro x) - q x)
  · exact ⟨fun x => 2*((7/24)*co 0 x^3*co 1 x^1+(-2)*co 0 x^2*co 1 x^2+(-7/24)*co 0 x^1*co 1 x^3),by fun_prop,by orth_t⟩
  --> a : 4 < 7;  b : 5 < 7
  --> ⊢ ∃ q, Mo q ∧ ∀ (x : Space), Ph 4 x * Ph 5 x = (if 4 = 5 then 1 else 0) * rh x ^ hm 4 + (q (ro x) - q x)
  · exact ⟨fun x => 2*((30/41)*co 0 x^5*co 1 x^0+(-1)*co 0 x^4*co 1 x^1+(-54/41)*co 0 x^3*co 1 x^2+(3)*co 0 x^2*co 1 x^3+(68/41)*co 0 x^1*co 1 x^4),by fun_prop,by orth_t⟩
  --> a : 4 < 7;  b : 6 < 7
  --> ⊢ ∃ q, Mo q ∧ ∀ (x : Space), Ph 4 x * Ph 6 x = (if 4 = 6 then 1 else 0) * rh x ^ hm 4 + (q (ro x) - q x)
  · exact ⟨fun x => 2*((68/41)*co 0 x^4*co 1 x^1+(-3)*co 0 x^3*co 1 x^2+(-54/41)*co 0 x^2*co 1 x^3+(1)*co 0 x^1*co 1 x^4+(30/41)*co 0 x^0*co 1 x^5),by fun_prop,by orth_t⟩
  --> a : 5 < 7;  b : 0 < 7
  --> ⊢ ∃ q, Mo q ∧ ∀ (x : Space), Ph 5 x * Ph 0 x = (if 5 = 0 then 1 else 0) * rh x ^ hm 5 + (q (ro x) - q x)
  · exact ⟨fun x => √2*((-1/2)*co 0 x^3*co 1 x^0+(3/11)*co 0 x^2*co 1 x^1+(3/2)*co 0 x^1*co 1 x^2+(-1/11)*co 0 x^0*co 1 x^3),by fun_prop,by orth_t⟩
  --> a : 5 < 7;  b : 1 < 7
  --> ⊢ ∃ q, Mo q ∧ ∀ (x : Space), Ph 5 x * Ph 1 x = (if 5 = 1 then 1 else 0) * rh x ^ hm 5 + (q (ro x) - q x)
  · exact ⟨fun x => 2*((1/12)*co 0 x^3*co 1 x^1+(5/2)*co 0 x^2*co 1 x^2+(2/3)*co 0 x^1*co 1 x^3+(1/2)*co 0 x^0*co 1 x^4),by fun_prop,by orth_t⟩
  --> a : 5 < 7;  b : 2 < 7
  --> ⊢ ∃ q, Mo q ∧ ∀ (x : Space), Ph 5 x * Ph 2 x = (if 5 = 2 then 1 else 0) * rh x ^ hm 5 + (q (ro x) - q x)
  · exact ⟨fun x => 2*((-1/2)*co 0 x^3*co 1 x^1+(-23/24)*co 0 x^2*co 1 x^2+(3/2)*co 0 x^1*co 1 x^3+(-3/8)*co 0 x^0*co 1 x^4),by fun_prop,by orth_t⟩
  --> a : 5 < 7;  b : 3 < 7
  --> ⊢ ∃ q, Mo q ∧ ∀ (x : Space), Ph 5 x * Ph 3 x = (if 5 = 3 then 1 else 0) * rh x ^ hm 5 + (q (ro x) - q x)
  · exact ⟨fun x => 2*((-1/2)*co 0 x^5*co 1 x^0+(-27/41)*co 0 x^4*co 1 x^1+(2)*co 0 x^3*co 1 x^2+(136/41)*co 0 x^2*co 1 x^3+(-3/2)*co 0 x^1*co 1 x^4+(11/41)*co 0 x^0*co 1 x^5),by fun_prop,by orth_t⟩
  --> a : 5 < 7;  b : 4 < 7
  --> ⊢ ∃ q, Mo q ∧ ∀ (x : Space), Ph 5 x * Ph 4 x = (if 5 = 4 then 1 else 0) * rh x ^ hm 5 + (q (ro x) - q x)
  · exact ⟨fun x => 2*((30/41)*co 0 x^5*co 1 x^0+(-1)*co 0 x^4*co 1 x^1+(-54/41)*co 0 x^3*co 1 x^2+(3)*co 0 x^2*co 1 x^3+(68/41)*co 0 x^1*co 1 x^4),by fun_prop,by orth_t⟩
  --> a b : 5 < 7
  --> ⊢ ∃ q, Mo q ∧ ∀ (x : Space), Ph 5 x * Ph 5 x = (if 5 = 5 then 1 else 0) * rh x ^ hm 5 + (q (ro x) - q x)
  · exact ⟨fun x => 2*((-351/88)*co 0 x^5*co 1 x^1+(9/2)*co 0 x^4*co 1 x^2+(585/44)*co 0 x^3*co 1 x^3+(-3)*co 0 x^2*co 1 x^4+(-351/88)*co 0 x^1*co 1 x^5+(1/2)*co 0 x^0*co 1 x^6),by fun_prop,by orth_t⟩
  --> a : 5 < 7;  b : 6 < 7
  --> ⊢ ∃ q, Mo q ∧ ∀ (x : Space), Ph 5 x * Ph 6 x = (if 5 = 6 then 1 else 0) * rh x ^ hm 5 + (q (ro x) - q x)
  · exact ⟨fun x => 2*((-3/2)*co 0 x^5*co 1 x^1+(-1053/88)*co 0 x^4*co 1 x^2+(5)*co 0 x^3*co 1 x^3+(351/44)*co 0 x^2*co 1 x^4+(-3/2)*co 0 x^1*co 1 x^5+(-117/88)*co 0 x^0*co 1 x^6),by fun_prop,by orth_t⟩
  --> a : 6 < 7;  b : 0 < 7
  --> ⊢ ∃ q, Mo q ∧ ∀ (x : Space), Ph 6 x * Ph 0 x = (if 6 = 0 then 1 else 0) * rh x ^ hm 6 + (q (ro x) - q x)
  · exact ⟨fun x => √2*((-1/11)*co 0 x^3*co 1 x^0+(-3/2)*co 0 x^2*co 1 x^1+(3/11)*co 0 x^1*co 1 x^2+(1/2)*co 0 x^0*co 1 x^3),by fun_prop,by orth_t⟩
  --> a : 6 < 7;  b : 1 < 7
  --> ⊢ ∃ q, Mo q ∧ ∀ (x : Space), Ph 6 x * Ph 1 x = (if 6 = 1 then 1 else 0) * rh x ^ hm 6 + (q (ro x) - q x)
  · exact ⟨fun x => 2*((-3/2)*co 0 x^3*co 1 x^1+(-5/24)*co 0 x^2*co 1 x^2+(1/2)*co 0 x^1*co 1 x^3+(3/8)*co 0 x^0*co 1 x^4),by fun_prop,by orth_t⟩
  --> a : 6 < 7;  b : 2 < 7
  --> ⊢ ∃ q, Mo q ∧ ∀ (x : Space), Ph 6 x * Ph 2 x = (if 6 = 2 then 1 else 0) * rh x ^ hm 6 + (q (ro x) - q x)
  · exact ⟨fun x => 2*((2/3)*co 0 x^3*co 1 x^1+(-3/2)*co 0 x^2*co 1 x^2+(1/12)*co 0 x^1*co 1 x^3+(1/2)*co 0 x^0*co 1 x^4),by fun_prop,by orth_t⟩
  --> a : 6 < 7;  b : 3 < 7
  --> ⊢ ∃ q, Mo q ∧ ∀ (x : Space), Ph 6 x * Ph 3 x = (if 6 = 3 then 1 else 0) * rh x ^ hm 6 + (q (ro x) - q x)
  · exact ⟨fun x => 2*((-11/41)*co 0 x^5*co 1 x^0+(-3/2)*co 0 x^4*co 1 x^1+(-136/41)*co 0 x^3*co 1 x^2+(2)*co 0 x^2*co 1 x^3+(27/41)*co 0 x^1*co 1 x^4+(-1/2)*co 0 x^0*co 1 x^5),by fun_prop,by orth_t⟩
  --> a : 6 < 7;  b : 4 < 7
  --> ⊢ ∃ q, Mo q ∧ ∀ (x : Space), Ph 6 x * Ph 4 x = (if 6 = 4 then 1 else 0) * rh x ^ hm 6 + (q (ro x) - q x)
  · exact ⟨fun x => 2*((68/41)*co 0 x^4*co 1 x^1+(-3)*co 0 x^3*co 1 x^2+(-54/41)*co 0 x^2*co 1 x^3+(1)*co 0 x^1*co 1 x^4+(30/41)*co 0 x^0*co 1 x^5),by fun_prop,by orth_t⟩
  --> a : 6 < 7;  b : 5 < 7
  --> ⊢ ∃ q, Mo q ∧ ∀ (x : Space), Ph 6 x * Ph 5 x = (if 6 = 5 then 1 else 0) * rh x ^ hm 6 + (q (ro x) - q x)
  · exact ⟨fun x => 2*((-3/2)*co 0 x^5*co 1 x^1+(-1053/88)*co 0 x^4*co 1 x^2+(5)*co 0 x^3*co 1 x^3+(351/44)*co 0 x^2*co 1 x^4+(-3/2)*co 0 x^1*co 1 x^5+(-117/88)*co 0 x^0*co 1 x^6),by fun_prop,by orth_t⟩
  --> a b : 6 < 7
  --> ⊢ ∃ q, Mo q ∧ ∀ (x : Space), Ph 6 x * Ph 6 x = (if 6 = 6 then 1 else 0) * rh x ^ hm 6 + (q (ro x) - q x)
  · exact ⟨fun x => 2*((351/88)*co 0 x^5*co 1 x^1+(-9/2)*co 0 x^4*co 1 x^2+(-585/44)*co 0 x^3*co 1 x^3+(3)*co 0 x^2*co 1 x^4+(351/88)*co 0 x^1*co 1 x^5+(-1/2)*co 0 x^0*co 1 x^6),by fun_prop,by orth_t⟩
lemma orth {h k} (a : h<7) (b : k<7) {F} (d : De F) (r : ∀ x,F (ro x)=F x) : ∫ x,Ph h x*Ph k x*F x=if h=k then ∫ x,rh x^hm h*F x else 0 := by
  obtain ⟨q,m,e⟩ := cob a b
  --> q : Space → ℝ;  m : Mo q
  --> e : ∀ (x : Space), Ph h x * Ph k x = (if h = k then 1 else 0) * rh x ^ hm h + (q (ro x) - q x)
  have m' : Mo fun x => q (ro x) := m.cp ro.toContinuousLinearMap
  have := icomp ro_mp (De.mul m d).1
  --> this : ∫ (x : Space), q (ro x) * F (ro x) = ∫ (x : Space), q x * F x
  simp only [r] at this
  --> this : ∫ (x : Space), q (ro x) * F x = ∫ (x : Space), q x * F x
  simp only [e,add_mul,sub_mul,mul_assoc]
  --> ⊢ ∫ (x : Space), (if h = k then 1 else 0) * (rh x ^ hm h * F x) + (q (ro x) * F x - q x * F x) = …
  rw [iadd (by fun_prop) ((De.mul m' d).sub (.mul m d)),isub (.mul m' d) (.mul m d),this,integral_const_mul]; /-> ⊢ ((if h = k then 1 else 0) * ∫ (a : Space), rh a ^ hm h * F a) + ((∫ (x : Space), q x * F x) - ∫ (x : Space), q x * F x) = … -/ simp
def Im (m : ℕ) (a b : ℝ) := m.factorial/a^m*I0 a (b^2)
lemma rint {a} (h : 0<a) (b) {m} (k : m<7) : ∫ x,rh x^m*g3 a 0 0 b x=Im m a b := by
  refine pint' h 0 0 b (rl m) (by simp [rl_ev]) ?_
  --> ⊢ pex (rl m) (0 / (2 * a)) (0 / (2 * a)) (b / (2 * a)) (1 / (2 * a)) * I0 a (0 ^ 2 + 0 ^ 2 + b ^ 2) = Im m a b
  unfold Im; congr 1
  --> ⊢ pex (rl m) (0 / (2 * a)) (0 / (2 * a)) (b / (2 * a)) (1 / (2 * a)) = ↑m.factorial / a ^ m
  · interval_cases m <;> simp [rl,pmul,pex,mom,Nat.factorial] <;> ring
  --> ⊢ I0 a (0 ^ 2 + 0 ^ 2 + b ^ 2) = I0 a (b ^ 2)
  · simp
open Classical in
def GG (p : Space → ℝ) (a b c d : ℝ) : H1 := if h : De (fun x => p x*g3 a b c d x) then hmk _ h else 0
lemma GG_ap {p a} (m : Mo p) (h : 0<a) (b c d x) : GG p a b c d x=p x*g3 a b c d x := by
  rw [GG,dif_pos (.mul m (g3_de h b c d))]; /-> ⊢ ↑(hmk (fun x => p x * g3 a b c d x) ⋯) x = p x * g3 a b c d x -/ rfl
def lq (m : ℕ) (a b c d : ℝ) (x : Space) := a*(6+4*m)-((b-2*a*co 0 x)^2+(c-2*a*co 1 x)^2+(d-2*a*co 2 x)^2)
@[fun_prop] lemma lq_mo (m a b c d) : Mo (fun x => lq m a b c d x) := by unfold lq; /-> ⊢ Mo fun x => a * (6 + 4 * ↑m) - ((b - 2 * a * co 0 x) ^ 2 + (c - 2 * a * co 1 x) ^ 2 + (d - 2 * a * co 2 x) ^ 2) -/ fun_prop
def ll (m : ℕ) (a b c d : ℝ) : Pl := [(a*(6+4*m)-b^2-c^2-d^2,0,0,0),(4*a*b,1,0,0),(4*a*c,0,1,0),(4*a*d,0,0,1),(-4*a^2,2,0,0),(-4*a^2,0,2,0),(-4*a^2,0,0,2)]
lemma ll_ev (m a b c d x) : pev (ll m a b c d) x=lq m a b c d x := by simp [pev,ll,lq]; /-> ⊢ a * (6 + 4 * ↑m) - b ^ 2 - c ^ 2 - d ^ 2 + (4 * a * b * co 0 x + (4 * a * c * co 1 x + (4 * a * d * co 2 x + (-(4 * a ^ 2 * co 0 x ^ 2) + (-(4 * a ^ 2 * co 1 x ^ 2) + -(4 * a ^ 2 * co 2 x ^ 2)))))) = a * (6 + 4 * ↑m) - ((b - 2 * a * co 0 x) ^ 2 + (c - 2 * a * co 1 x) ^ 2 + (d - 2 * a * co 2 x) ^ 2) -/ ring
lemma ro_lq (m a d x) : lq m a 0 0 d (ro x)=lq m a 0 0 d x := by simp only [lq,ro0,ro1,ro2]; /-> ⊢ a * (6 + 4 * ↑m) - ((0 - 2 * a * ((3 * co 0 x - 4 * co 1 x) / 5)) ^ 2 + (0 - 2 * a * ((4 * co 0 x + 3 * co 1 x) / 5)) ^ 2 + (d - 2 * a * co 2 x) ^ 2) = a * (6 + 4 * ↑m) - ((0 - 2 * a * co 0 x) ^ 2 + (0 - 2 * a * co 1 x) ^ 2 + (d - 2 * a * co 2 x) ^ 2) -/ ring
def PG (h : ℕ) (a b c d : ℝ) := GG (Ph h) a b c d
def LG (h : ℕ) (a b c d : ℝ) := GG (fun x => Ph h x*lq (hm h) a b c d x) a b c d
lemma PG_ap {a} (p : 0<a) (h b c d x) : PG h a b c d x=Ph h x*g3 a b c d x := GG_ap (Ph_mo h) p ..
lemma LG_ap {a} (p : 0<a) (h b c d x) : LG h a b c d x=Ph h x*lq (hm h) a b c d x*g3 a b c d x := GG_ap (by fun_prop) p ..
def kf (m : ℕ) (a b s : ℝ) := a*b/(a+b)*(6+4*m-a*b/(a+b)*s)
def lf (m : ℕ) (a b s : ℝ) := (a*b/(a+b))^2*((6+4*m)*(10+4*m)-(20+8*m)*(a*b/(a+b)*s)+(a*b/(a+b)*s)^2)
section
variable {a A : ℝ} (p : 0<a) (P : 0<A) {h k : ℕ} (hh : h<7) (hk : k<7)
include p P
section
include hh hk
lemma PP (b B) : ⟪PG h a 0 0 b,PG k A 0 0 B⟫=if h=k then Im (hm h) (a+A) (b+B) else 0 := by
  have q := add_pos p P
  --> q : 0 < a + A
  rw [←rint q _ (by have := hm_lt hh; omega),←orth hh hk (g3_de q _ _ _) (ro_g _ _),ip]
  --> ⊢ ∫ (x : Space), ↑(PG h a 0 0 b) x * ↑(PG k A 0 0 B) x = ∫ (x : Space), Ph h x * Ph k x * g3 (a + A) 0 0 (b + B) x
  congr 1; ext x; /-> x : Space  ⊢ ↑(PG h a 0 0 b) x * ↑(PG k A 0 0 B) x = Ph h x * Ph k x * g3 (a + A) 0 0 (b + B) x -/ rw [PG_ap p,PG_ap P,mul_mul_mul_comm,g3_mul,add_zero]
lemma PL (b B) : ⟪PG h a 0 0 b,LG k A 0 0 B⟫=if h=k then kf (hm h) a A ((b/a-B/A)^2)*Im (hm h) (a+A) (b+B) else 0 := by
  have q := add_pos p P
  --> q : 0 < a + A
  have := orth hh hk (De.mul (lq_mo (hm k) A 0 0 B) (g3_de q 0 0 (b+B))) (by simp [ro_g,ro_lq])
  --> this : ∫ (x : Space), Ph h x * Ph k x * (lq (hm k) A 0 0 B x * g3 (a + A) 0 0 (b + B) x) = if h = k then ∫ (x : Space), rh x ^ hm h * (lq (hm k) A 0 0 B x * g3 (a + A) 0 0 (b + B) x) else 0
  refine Eq.trans ?_ (this.trans (ite_congr rfl ?_ fun _ => rfl))
  --> ⊢ ⟪PG h a 0 0 b, LG k A 0 0 B⟫ = ∫ (x : Space), Ph h x * Ph k x * (lq (hm k) A 0 0 B x * g3 (a + A) 0 0 (b + B) x)
  · rw [ip]; congr 1; ext x; rw [PG_ap p,LG_ap P,mul_mul_mul_comm,g3_mul,add_zero]; /-> x : Space  ⊢ Ph h x * (Ph k x * lq (hm k) A 0 0 B x) * g3 (a + A) 0 0 (b + B) x = … -/ ring
  --> ⊢ h = k → ∫ (x : Space), rh x ^ hm h * (lq (hm k) A 0 0 B x * g3 (a + A) 0 0 (b + B) x) = …
  rintro rfl; have := hm_lt hh; generalize hm h=m at this
  --> hk : h < 7
  --> this✝ : ∫ (x : Space), Ph h x * Ph h x * (lq (hm h) A 0 0 B x * g3 (a + A) 0 0 (b + B) x) = if h = h then ∫ (x : Space), rh x ^ hm h * (lq (hm h) A 0 0 B x * g3 (a + A) 0 0 (b + B) x) else 0
  --> m : ℕ;  this : m < 4
  --> ⊢ ∫ (x : Space), rh x ^ m * (lq m A 0 0 B x * g3 (a + A) 0 0 (b + B) x) = kf m a A ((b / a - B / A) ^ 2) * Im m (a + A) (b + B)
  refine pint' q 0 0 (b+B) (pmul (rl m) (ll m A 0 0 B)) (by simp [pev_mul,rl_ev,ll_ev,mul_assoc]) ?_
  --> ⊢ pex (pmul (rl m) (ll m A 0 0 B)) (0 / (2 * (a + A))) (0 / (2 * (a + A))) ((b + B) / (2 * (a + A))) (1 / (2 * (a + A))) * I0 (a + A) (0 ^ 2 + 0 ^ 2 + (b + B) ^ 2) = …
  rw [Im,←mul_assoc]; congr 1
  --> ⊢ … = kf m a A ((b / a - B / A) ^ 2) * (↑m.factorial / (a + A) ^ m)
  · interval_cases m <;> simp [rl,ll,pmul,pex,mom,Nat.factorial,kf] <;> field_simp <;> ring
  --> ⊢ I0 (a + A) (0 ^ 2 + 0 ^ 2 + (b + B) ^ 2) = I0 (a + A) ((b + B) ^ 2)
  · simp
lemma LL (b B) : ⟪LG h a 0 0 b,LG k A 0 0 B⟫=if h=k then lf (hm h) a A ((b/a-B/A)^2)*Im (hm h) (a+A) (b+B) else 0 := by
  have q := add_pos p P
  --> q : 0 < a + A
  have := orth hh hk (De.mul ((lq_mo (hm h) a 0 0 b).mul (lq_mo (hm k) A 0 0 B)) (g3_de q 0 0 (b+B))) (by simp [ro_g,ro_lq])
  --> this : ∫ (x : Space), Ph h x * Ph k x * (lq (hm h) a 0 0 b x * lq (hm k) A 0 0 B x * g3 (a + A) 0 0 (b + B) x) = if h = k then ∫ (x : Space), rh x ^ hm h * (lq (hm h) a 0 0 b x * lq (hm k) A 0 0 B x * g3 (a + A) 0 0 (b + B) x) else 0
  refine Eq.trans ?_ (this.trans (ite_congr rfl ?_ fun _ => rfl))
  --> ⊢ ⟪LG h a 0 0 b, LG k A 0 0 B⟫ = ∫ (x : Space), Ph h x * Ph k x * (lq (hm h) a 0 0 b x * lq (hm k) A 0 0 B x * g3 (a + A) 0 0 (b + B) x)
  · rw [ip]; congr 1; ext x; rw [LG_ap p,LG_ap P,mul_mul_mul_comm,g3_mul,add_zero]; /-> x : Space  ⊢ Ph h x * lq (hm h) a 0 0 b x * (Ph k x * lq (hm k) A 0 0 B x) * g3 (a + A) 0 0 (b + B) x = … -/ ring
  --> ⊢ h = k → ∫ (x : Space), rh x ^ hm h * (lq (hm h) a 0 0 b x * lq (hm k) A 0 0 B x * g3 (a + A) 0 0 (b + B) x) = …
  rintro rfl; have := hm_lt hh; generalize hm h=m at this
  --> hk : h < 7
  --> this✝ : ∫ (x : Space), Ph h x * Ph h x * (lq (hm h) a 0 0 b x * lq (hm h) A 0 0 B x * g3 (a + A) 0 0 (b + B) x) = if h = h then ∫ (x : Space), rh x ^ hm h * (lq (hm h) a 0 0 b x * lq (hm h) A 0 0 B x * g3 (a + A) 0 0 (b + B) x) else 0
  --> m : ℕ;  this : m < 4
  --> ⊢ ∫ (x : Space), rh x ^ m * (lq m a 0 0 b x * lq m A 0 0 B x * g3 (a + A) 0 0 (b + B) x) = lf m a A ((b / a - B / A) ^ 2) * Im m (a + A) (b + B)
  refine pint' q 0 0 (b+B) (pmul (rl m) (pmul (ll m a 0 0 b) (ll m A 0 0 B))) (by simp [pev_mul,rl_ev,ll_ev,mul_assoc]) ?_
  --> ⊢ pex (pmul (rl m) (pmul (ll m a 0 0 b) (ll m A 0 0 B))) (0 / (2 * (a + A))) (0 / (2 * (a + A))) ((b + B) / (2 * (a + A))) (1 / (2 * (a + A))) * I0 (a + A) (0 ^ 2 + 0 ^ 2 + (b + B) ^ 2) = …
  rw [Im,←mul_assoc]; congr 1
  --> ⊢ … = lf m a A ((b / a - B / A) ^ 2) * (↑m.factorial / (a + A) ^ m)
  · interval_cases m <;> simp [rl,ll,pmul,pex,mom,Nat.factorial,lf] <;> field_simp <;> ring
  --> ⊢ I0 (a + A) (0 ^ 2 + 0 ^ 2 + (b + B) ^ 2) = I0 (a + A) ((b + B) ^ 2)
  · simp
end
lemma PPo (b c d B C D) : ⟪PG 0 a b c d,PG 0 A B C D⟫=I0 (a+A) ((b+B)^2+(c+C)^2+(d+D)^2) :=
  pint' (add_pos p P) (b+B) (c+C) (d+D) (rl 0) (by simp [PG_ap p,PG_ap P,rl_ev,g3_mul]) (by simp [pex,rl,mom])
lemma PLo (b c d B C D) : ⟪PG 0 a b c d,LG 0 A B C D⟫=kf 0 a A ((b/a-B/A)^2+(c/a-C/A)^2+(d/a-D/A)^2)*I0 (a+A) ((b+B)^2+(c+C)^2+(d+D)^2) := by
  refine pint' (add_pos p P) (b+B) (c+C) (d+D) (ll 0 A B C D) (fun x => by simp [PG_ap p,LG_ap P,ll_ev,←g3_mul,hm]; ring) ?_
  --> ⊢ pex (ll 0 A B C D) ((b + B) / (2 * (a + A))) ((c + C) / (2 * (a + A))) ((d + D) / (2 * (a + A))) (1 / (2 * (a + A))) * … = kf 0 a A ((b / a - B / A) ^ 2 + (c / a - C / A) ^ 2 + (d / a - D / A) ^ 2) * I0 (a + A) ((b + B) ^ 2 + (c + C) ^ 2 + (d + D) ^ 2)
  congr 1; simp [ll,pex,mom,kf]; field_simp; /-> ⊢ (A * 6 - B ^ 2 - C ^ 2 - D ^ 2) * 2 ^ 2 * (a + A) ^ 2 + A * 4 * (B * (b + B) * 2 * (a + A) + (C * 2 * (a + A) * (c + C) + (D * 2 * (a + A) * (d + D) + A * (-((b + B) ^ 2 + 2 * (a + A)) + (-((c + C) ^ 2 + 2 * (a + A)) + -((d + D) ^ 2 + 2 * (a + A))))))) = 2 ^ 2 * (A * 6 * a * (a + A) - ((A * b - B * a) ^ 2 + (A * c - C * a) ^ 2 + (A * d - D * a) ^ 2)) -/ ring
lemma LLo (b c d B C D) : ⟪LG 0 a b c d,LG 0 A B C D⟫=lf 0 a A ((b/a-B/A)^2+(c/a-C/A)^2+(d/a-D/A)^2)*I0 (a+A) ((b+B)^2+(c+C)^2+(d+D)^2) := by
  refine pint' (add_pos p P) (b+B) (c+C) (d+D) (pmul (ll 0 a b c d) (ll 0 A B C D)) (fun x => by simp [LG_ap p,LG_ap P,ll_ev,←g3_mul,hm,pev_mul]; ring) ?_
  --> ⊢ pex (pmul (ll 0 a b c d) (ll 0 A B C D)) ((b + B) / (2 * (a + A))) ((c + C) / (2 * (a + A))) ((d + D) / (2 * (a + A))) (1 / (2 * (a + A))) * … = lf 0 a A ((b / a - B / A) ^ 2 + (c / a - C / A) ^ 2 + (d / a - D / A) ^ 2) * I0 (a + A) ((b + B) ^ 2 + (c + C) ^ 2 + (d + D) ^ 2)
  congr 1; simp [ll,pex,mom,lf,pmul]; field_simp; ring
include hh in
lemma PLh (d B C D) : ⟪PG h a 0 0 d,LG 0 A B C D⟫=Ph h !₂[B/(2*(a+A)),C/(2*(a+A)),0]*(kf (hm h) a A ((B/A)^2+(C/A)^2+(d/a-D/A)^2))*I0 (a+A) (B^2+C^2+(d+D)^2) := by
  refine pint' (add_pos p P) (0+B) (0+C) (d+D) (pmul (hl h) (ll 0 A B C D)) (fun x => by rw [←g3_mul,PG_ap p,LG_ap P,Ph0]; simp [ll_ev,hm,pev_mul,Ph]; ring) ?_
  --> ⊢ pex (pmul (hl h) (ll 0 A B C D)) ((0 + B) / (2 * (a + A))) ((0 + C) / (2 * (a + A))) ((d + D) / (2 * (a + A))) (1 / (2 * (a + A))) * I0 (a + A) ((0 + B) ^ 2 + (0 + C) ^ 2 + (d + D) ^ 2) = …
  simp only [zero_add]; congr 1
  --> ⊢ pex (pmul (hl h) (ll 0 A B C D)) (B / (2 * (a + A))) (C / (2 * (a + A))) ((d + D) / (2 * (a + A))) (1 / (2 * (a + A))) = …
  interval_cases h <;> simp [ll,pex,mom,kf,pmul,hl,Ph,pev,co,hm] <;> field_simp <;> ring
end
def pd (k : Fin 3) (l : Pl) : Pl := l.map fun (t : ℝ×ℕ×ℕ×ℕ) => ![(t.1*(t.2.1:ℝ),t.2.1-1,t.2.2),(t.1*(t.2.2.1:ℝ),t.2.1,t.2.2.1-1,t.2.2.2),(t.1*(t.2.2.2:ℝ),t.2.1,t.2.2.1,t.2.2.2-1)] k
lemma dv_co (k l) : Dv (e3 k) (co l) (fun _ => if l=k then 1 else 0) := fun x => by
  have := (hasDerivAt_mul_const (x := (0:ℝ)) (e3 k l)).const_add (x l)
  exact this.congr_deriv (by simp [e3])
lemma dv_pev (k l) : Dv (e3 k) (pev l) (pev (pd k l)) := fun x => by
  --> ⊢ HasDerivAt (fun t => pev l (x + t • e3 k)) (pev (pd k l) x) 0
  induction l with
  --> ⊢ HasDerivAt (fun t => pev [] (x + t • e3 k)) (pev (pd k []) x) 0
  | nil => exact hasDerivAt_const (0:ℝ) (0:ℝ)
  | cons t l h =>
    --> t : ℝ × ℕ × ℕ × ℕ;  l : List (ℝ × ℕ × ℕ × ℕ)
    --> h : HasDerivAt (fun t => pev l (x + t • e3 k)) (pev (pd k l) x) 0
    --> ⊢ HasDerivAt (fun t_1 => pev (t :: l) (x + t_1 • e3 k)) (pev (pd k (t :: l)) x) 0
    refine ((((((dv_co k 0 x).fun_pow t.2.1).fun_mul ((dv_co k 1 x).fun_pow t.2.2.1)).fun_mul ((dv_co k 2 x).fun_pow t.2.2.2)).const_mul t.1).fun_add h).congr_deriv ?_
    fin_cases k <;> simp [pd,pev_cons] <;> ring
@[fun_prop] lemma pev_cd (l n) : ContDiff ℝ n (fun x => pev l x) := by
  induction l <;> simp only [pev_nil,pev_cons] <;> fun_prop
lemma dv_g3 (k a b c d) : Dv (e3 k) (g3 a b c d) (fun x => (![b,c,d] k-2*a*co k x)*g3 a b c d x) := fun x => by
  --> ⊢ HasDerivAt (fun t => g3 a b c d (x + t • e3 k)) ((fun x => (![b, c, d] k - 2 * a * co k x) * g3 a b c d x) x) 0
  have h l b := (((dv_co k l x).const_mul b).fun_sub (((dv_co k l x).fun_pow 2).const_mul a)).exp
  --> h : ∀ (l : Fin 3) (b : ℝ), HasDerivAt (fun x_1 => rexp (b * co l (x + x_1 • e3 k) - a * co l (x + x_1 • e3 k) ^ 2)) (rexp (b * co l (x + 0 • e3 k) - a * co l (x + 0 • e3 k) ^ 2) * (b * (fun x => if l = k then 1 else 0) x - a * (↑2 * co l (x + 0 • e3 k) ^ (2 - 1) * (fun x => if l = k then 1 else 0) x))) 0
  refine (((h 0 b).fun_mul (h 1 c)).fun_mul (h 2 d)).congr_deriv ?_
  fin_cases k <;> simp [g3,g1] <;> ring
abbrev H3 := PiLp 2 (fun _ : Fin 3 => H1)
def WS : Submodule ℝ (H1×H3) where
  carrier := {u | Has u.1 u.2}
  add_mem' a b := ⟨a.1.add b.1,fun k x => (a.2 k x).add (b.2 k x)⟩
  zero_mem' := ⟨differentiable_const 0,fun _ _ => hasDerivAt_const _ _⟩
  smul_mem' c _ a := ⟨a.1.const_mul c,fun k x => (a.2 k x).const_mul c⟩
def W1 : Type := WS
instance : AddCommGroup W1 := inferInstanceAs (AddCommGroup WS)
instance : Module ℝ W1 := inferInstanceAs (Module ℝ WS)
def va : W1 →ₗ[ℝ] H1 := (LinearMap.fst ℝ H1 H3).comp WS.subtype
def gr : W1 →ₗ[ℝ] H3 := (LinearMap.snd ℝ H1 H3).comp WS.subtype
lemma W1.has (u : W1) : Has (va u) (gr u) := Subtype.prop u
lemma exW (h a b c d) : ∃ u : W1,0<a → h<7 → va u=PG h a b c d ∧ ∀ f,(h=0 ∨ b=0 ∧ c=0) → ⟪gr u,gr f⟫=⟪LG h a b c d,va f⟫ := by
  by_cases p : 0<a
  swap; /-> p : ¬0 < a -/ exact ⟨0,fun h => (p h).elim⟩
  --> p : 0 < a
  have D := g3_de p b c d
  --> D : De (g3 a b c d)
  let w k x := ![b,c,d] k-2*a*co k x
  let v k : H1 := hmk (fun x => (pev (pd k (hl h)) x+pev (hl h) x*w k x)*g3 a b c d x)
  let z k : H1 := hmk (fun x => (pev (pd k (pd k (hl h))) x+2*pev (pd k (hl h)) x*w k x+pev (hl h) x*(w k x^2-2*a))*g3 a b c d x)
  have H : Has (PG h a b c d) v := by
    rw [Has,funext (PG_ap p h b c d)]
    --> ⊢ (Differentiable ℝ fun x => Ph h x * g3 a b c d x) ∧ ∀ (k : Fin 3), Dv (e3 k) (fun x => Ph h x * g3 a b c d x) ↑(v k)
    exact ⟨((pev_cd _ 1).mul (g3_cd ..)).differentiable (by simp),fun k x => ((dv_pev k _).mul (dv_g3 k a b c d) x).congr_deriv (by simp [v,w]; /-> k : Fin 3;  x : Space  ⊢ pev (pd k (hl h)) x * g3 a b c d x + pev (hl h) x * ((![b, c, d] k - 2 * a * co k x) * g3 a b c d x) = (pev (pd k (hl h)) x + pev (hl h) x * (![b, c, d] k - 2 * a * co k x)) * g3 a b c d x -/ ring)⟩
  refine ⟨⟨(_,WithLp.toLp 2 v),H⟩,fun _ hh => ⟨rfl,fun f o => ?_⟩⟩
  --> hh : h < 7;  f : W1;  o : h = 0 ∨ b = 0 ∧ c = 0
  --> ⊢ ⟪gr ⟨(Decidable.rec (fun h_1 => (fun h => 0) h_1) (fun h_1 => (fun h_2 => hmk (fun x => Ph h x * g3 a b c d x) h_2) h_1) (Classical.propDecidable (De fun x => Ph h x * g3 a b c d x)), WithLp.toLp 2 v), H⟩, gr f⟫ = ⟪LG h a b c d, va f⟫
  have Z k : Dv (e3 k) (v k) (z k) := fun x =>
    (((dv_pev k _ x).fun_add ((dv_pev k _ x).fun_mul (((dv_co k k x).const_mul (2*a)).const_sub _))).fun_mul (dv_g3 k a b c d x)).congr_deriv (by simp [z,w]; /-> k : Fin 3;  x : Space  ⊢ (long) -/ ring)
  have e : LG h a b c d= -∑ k,z k := by
    ext x; simp only [LG_ap p,HH.neg,HH.sum,z,hmk_ap,←sum_mul,←neg_mul]; congr 1
    --> x : Space
    --> ⊢ Ph h x * lq (hm h) a b c d x = -∑ i, (pev (pd i (pd i (hl h))) x + 2 * pev (pd i (hl h)) x * w i x + pev (hl h) x * (w i x ^ 2 - 2 * a))
    rcases o with rfl|⟨rfl,rfl⟩
    --> H : Has (PG 0 a b c d) v;  hh : 0 < 7
    --> ⊢ Ph 0 x * lq (hm 0) a b c d x = -∑ i, (pev (pd i (pd i (hl 0))) x + 2 * pev (pd i (hl 0)) x * w i x + pev (hl 0) x * (w i x ^ 2 - 2 * a))
    · simp [Fin.sum_univ_three,w,Ph,hl,pd,pev,lq,hm]; /-> ⊢ a * 6 - ((b - 2 * a * co 0 x) ^ 2 + (c - 2 * a * co 1 x) ^ 2 + (d - 2 * a * co 2 x) ^ 2) = 2 * a - (d - 2 * a * co 2 x) ^ 2 + (2 * a - (c - 2 * a * co 1 x) ^ 2 + (2 * a - (b - 2 * a * co 0 x) ^ 2)) -/ ring
    --> D : De (g3 a 0 0 d);  H : Has (PG h a 0 0 d) v  ⊢ Ph h x * lq (hm h) a 0 0 d x = …
    interval_cases h <;> simp [Fin.sum_univ_three,w,Ph,hl,pd,pev,lq,hm] <;> ring
  rw [e,inner_neg_left,sum_inner,←sum_neg_distrib,PiLp.inner_apply]
  --> ⊢ ∑ i, ⟪(gr …).ofLp i, (gr f).ofLp i⟫ = ∑ x, -⟪z x, va f⟫
  refine sum_congr rfl fun k _ => ?_
  --> k : Fin 3;  x✝ : k ∈ univ  ⊢ ⟪… k, (gr f).ofLp k⟫ = -⟪z k, va f⟫
  have := ((Z k).mul (f.has.2 k)).zero (by fun_prop) (by fun_prop)
  --> this : ∫ (x : Space), ↑(z k) x * ↑(va f) x + ↑(v k) x * ↑((gr f).ofLp k) x = 0
  rw [iadd (by fun_prop) (by fun_prop)] at this
  --> this : (∫ (x : Space), ↑(z k) x * ↑(va f) x) + ∫ (x : Space), ↑(v k) x * ↑((gr f).ofLp k) x = 0
  exact eq_neg_of_add_eq_zero_right this
def WG (h a b c d) := (exW h a b c d).choose
lemma WG_va {h a} (p : 0<a) (k : h<7) (b c d) : va (WG h a b c d)=PG h a b c d := ((exW h a b c d).choose_spec p k).1
lemma WG_gr {h a} (p : 0<a) (k : h<7) (b c d f) (o : h=0 ∨ b=0 ∧ c=0) : ⟪gr (WG h a b c d),gr f⟫=⟪LG h a b c d,va f⟫ := ((exW h a b c d).choose_spec p k).2 f o
lemma co_sub (k x y) : co k (x-y)=co k x-co k y := rfl
lemma gconv {t a} (p : 0<a+t) (l b c d) (x : Space) : ∫ z,exp (-t*‖x-z‖^2)*(pev l z*g3 a b c d z)=pex l ((b+2*t*co 0 x)/(2*(a+t))) ((c+2*t*co 1 x)/(2*(a+t))) ((d+2*t*co 2 x)/(2*(a+t))) (1/(2*(a+t)))*(I0 (a+t) (b^2+c^2+d^2)*g3 (a*(t/(a+t))) (b*(t/(a+t))) (c*(t/(a+t))) (d*(t/(a+t))) x) := by
  have := congrArg (·*exp (-t*‖x‖^2)) (pint p (b+2*t*co 0 x) (c+2*t*co 1 x) (d+2*t*co 2 x) l)
  --> this : (∫ (x_1 : Space), pev l x_1 * g3 (a + t) (b + 2 * t * co 0 x) (c + 2 * t * co 1 x) (d + 2 * t * co 2 x) x_1) * rexp (-t * ‖x‖ ^ 2) = pex l ((b + 2 * t * co 0 x) / (2 * (a + t))) ((c + 2 * t * co 1 x) / (2 * (a + t))) ((d + 2 * t * co 2 x) / (2 * (a + t))) (1 / (2 * (a + t))) * I0 (a + t) ((b + 2 * t * co 0 x) ^ 2 + (c + 2 * t * co 1 x) ^ 2 + (d + 2 * t * co 2 x) ^ 2) * rexp (-t * ‖x‖ ^ 2)
  simp only [←integral_mul_const] at this
  --> this : ∫ (a_1 : Space), pev l a_1 * g3 (a + t) (b + 2 * t * co 0 x) (c + 2 * t * co 1 x) (d + 2 * t * co 2 x) a_1 * rexp (-t * ‖x‖ ^ 2) = …
  refine Eq.trans ?_ (this.trans ?_)
  --> ⊢ … = ∫ (a_1 : Space), pev l a_1 * g3 (a + t) (b + 2 * t * co 0 x) (c + 2 * t * co 1 x) (d + 2 * t * co 2 x) a_1 * rexp (-t * ‖x‖ ^ 2)
  · congr 1; ext z; rw [mul_left_comm,mul_assoc]; congr 1; simp only [g3,g1,←exp_add,nsq,co_sub]; congr 1; /-> z : Space  ⊢ -t * ((co 0 x - co 0 z) ^ 2 + (co 1 x - co 1 z) ^ 2 + (co 2 x - co 2 z) ^ 2) + (b * co 0 z - a * co 0 z ^ 2 + (c * co 1 z - a * co 1 z ^ 2) + (d * co 2 z - a * co 2 z ^ 2)) = (b + 2 * t * co 0 x) * co 0 z - (a + t) * co 0 z ^ 2 + ((c + 2 * t * co 1 x) * co 1 z - (a + t) * co 1 z ^ 2) + ((d + 2 * t * co 2 x) * co 2 z - (a + t) * co 2 z ^ 2) + -t * (co 0 x ^ 2 + co 1 x ^ 2 + co 2 x ^ 2) -/ ring
  --> ⊢ … * I0 (a + t) ((b + 2 * t * co 0 x) ^ 2 + (c + 2 * t * co 1 x) ^ 2 + (d + 2 * t * co 2 x) ^ 2) * rexp (-t * ‖x‖ ^ 2) = pex l ((b + 2 * t * co 0 x) / (2 * (a + t))) ((c + 2 * t * co 1 x) / (2 * (a + t))) ((d + 2 * t * co 2 x) / (2 * (a + t))) (1 / (2 * (a + t))) * …
  · rw [mul_assoc]; congr 1; simp only [I0,div_mul_eq_mul_div,mul_assoc (π*√π),g3,g1,←exp_add,nsq]; congr 3; field_simp; /-> ⊢ … + (d + 2 * t * co 2 x) ^ 2 + -(t * 4 * (a + t) * (co 0 x ^ 2 + co 1 x ^ 2 + co 2 x ^ 2)) = b ^ 2 + c ^ 2 + d ^ 2 + t * 4 * (co 0 x * (b - co 0 x * a) + co 1 x * (c - co 1 x * a) + co 2 x * (d - co 2 x * a)) -/ ring
lemma hconv {t a h} (p : 0<a+t) (hh : h<7) (d) (x : Space) : ∫ z,exp (-t*‖x-z‖^2)*(Ph h z*g3 a 0 0 d z)=(t/(a+t))^hm h*Ph h x*(I0 (a+t) (d^2)*g3 (a*(t/(a+t))) 0 0 (d*(t/(a+t))) x) := by
  simp only [Ph,gconv p]; congr 1
  --> ⊢ pex (hl h) ((0 + 2 * t * co 0 x) / (2 * (a + t))) ((0 + 2 * t * co 1 x) / (2 * (a + t))) ((d + 2 * t * co 2 x) / (2 * (a + t))) (1 / (2 * (a + t))) = (t / (a + t)) ^ hm h * pev (hl h) x
  · interval_cases h <;> simp [pex,mom,hl,pev,hm] <;> field_simp <;> ring
  --> ⊢ I0 (a + t) (0 ^ 2 + 0 ^ 2 + d ^ 2) * g3 (a * (t / (a + t))) (0 * (t / (a + t))) (0 * (t / (a + t))) (d * (t / (a + t))) x = I0 (a + t) (d ^ 2) * …
  · simp
end

noncomputable section
open MeasureTheory Finset Real Numerics
open scoped RealInnerProductSpace
attribute [-simp] inner_self_eq_norm_sq_to_K
@[simp] lemma l0 : (0.0:ℝ)=0 := by norm_num
@[simp] lemma l1 : (1.0:ℝ)=1 := by norm_num
@[simp] lemma l2 : (2.0:ℝ)=2 := by norm_num
lemma psp (a) : 0<ps a := lt_max_of_lt_right (by norm_num)
lemma sc {M : Type} [AddCommMonoid M] {n} {f g : ℕ → M} (h : ∀ i<n,f i=g i) : ∑ i ∈ range (n),f i=∑ i ∈ range (n),g i := sum_congr rfl fun i a => h i (mem_range.1 a)
lemma sle {n} {f g : ℕ → ℝ} (h : ∀ i<n,f i≤g i) : ∑ i ∈ range (n),f i≤∑ i ∈ range (n),g i := sum_le_sum fun i a => h i (mem_range.1 a)
def dt (n) (x y : ℕ → ℝ) := ∑ i ∈ range (n),x i*y i
def mv (n) (M : ℕ → ℕ → ℝ) (x : ℕ → ℝ) (i) := ∑ j ∈ range (n),M i j*x j
section
variable {E G : Type} [AddCommGroup E] [Module ℝ E] [AddCommGroup G] [Module ℝ G]
def cb (n) (c : ℕ → ℝ) (v : ℕ → E) := ∑ i ∈ range (n),c i • v i
lemma cb_map (L : E →ₗ[ℝ] G) (n c v) : L (cb n c v)=cb n c fun i => L (v i) := by simp [cb]
lemma scat {n N} (I : ℕ → ℕ) (c : ℕ → ℝ) (v : ℕ → E) (h : ∀ j<n,I j<N) : cb N (fun x => ∑ j ∈ range (n),if I j=x then c j else 0) v=cb n c fun j => v (I j) := by
  simp only [cb,sum_smul]; rw [sum_comm]; /-> ⊢ ∑ y ∈ range n, ∑ x ∈ range N, (if I y = x then c y else 0) • v x = ∑ x ∈ range n, c x • v (I x) -/ exact sc fun j a => by simp [h j a]
end
lemma cb_ap (n c) (v : ℕ → H1) (x) : (cb n c v) x=∑ i ∈ range (n),c i*v i x := by simp [cb]
lemma half (n) (f : ℕ → ℕ → ℝ) (h : ∀ i j,f i j=f j i) : ∑ i ∈ range (n),∑ j ∈ range (n),f i j=∑ i ∈ range (n),∑ j ∈ range (i+1),tw i j*f i j := by
  induction n with
  --> ⊢ ∑ i ∈ range 0, ∑ j ∈ range 0, f i j = ∑ i ∈ range 0, ∑ j ∈ range (i + 1), tw i j * f i j
  | zero => simp
  | succ n ih =>
    --> ih : ∑ i ∈ range n, ∑ j ∈ range n, f i j = ∑ i ∈ range n, ∑ j ∈ range (i + 1), tw i j * f i j
    --> ⊢ ∑ i ∈ range (n + 1), ∑ j ∈ range (n + 1), f i j = ∑ i ∈ range (n + 1), ∑ j ∈ range (i + 1), tw i j * f i j
    rw [sum_range_succ _ n,sum_range_succ (fun i => ∑ j ∈ range (i+1),_) n,←ih]
    --> ⊢ ∑ x ∈ range n, ∑ j ∈ range (n + 1), f x j + ∑ j ∈ range (n + 1), f n j = ∑ i ∈ range n, ∑ j ∈ range n, f i j + ∑ j ∈ range (n + 1), tw n j * f n j
    have : ∑ j ∈ range (n),tw n j*f n j=∑ j ∈ range (n),(f j n+f n j) := sc fun j a => by simp [tw,a.ne',h j n,two_mul]
    simp only [sum_range_succ,this,sum_add_distrib]; simp [tw]; /-> ⊢ ∑ x ∈ range n, ∑ j ∈ range n, f x j + ∑ x ∈ range n, f x n + (∑ j ∈ range n, f n j + f n n) = ∑ x ∈ range n, ∑ j ∈ range n, f x j + (∑ x ∈ range n, f x n + ∑ j ∈ range n, f n j + f n n) -/ ring
section
variable {E : Type} [NormedAddCommGroup E] [InnerProductSpace ℝ E]
lemma cbl (n c v) (w : E) : ⟪cb n c v,w⟫=∑ i ∈ range (n),c i*⟪v i,w⟫ := by simp [cb,sum_inner,real_inner_smul_left]
lemma cbr (n c v) (w : E) : ⟪w,cb n c v⟫=∑ i ∈ range (n),c i*⟪w,v i⟫ := by simp [cb,inner_sum,real_inner_smul_right]
lemma gram (n m c d) (u v : ℕ → E) : ⟪cb n c u,cb m d v⟫=∑ i ∈ range (n),c i*∑ j ∈ range (m),⟪u i,v j⟫*d j := by
  rw [cbl]; /-> ⊢ ∑ i ∈ range n, c i * ⟪u i, cb m d v⟫ = ∑ i ∈ range n, c i * ∑ j ∈ range m, ⟪u i, v j⟫ * d j -/ simp only [cbr,mul_comm (d _)]
lemma amg (u v : E) {b : ℝ} (h : 0<b) : 2*⟪u,v⟫≤1/b*⟪u,u⟫+b*⟪v,v⟫ := by
  have := real_inner_self_nonneg (x:=u-b • v)
  --> this : 0 ≤ ⟪u - b • v, u - b • v⟫
  simp only [real_inner_sub_sub_self,real_inner_smul_left,real_inner_smul_right] at this
  --> this : 0 ≤ ⟪u, u⟫ - 2 * (b * ⟪u, v⟫) + b * (b * ⟪v, v⟫)
  field_simp; /-> ⊢ 2 * ⟪u, v⟫ * b ≤ ⟪u, u⟫ + b ^ 2 * ⟪v, v⟫ -/ linarith
def CB (n : ℕ → ℕ) (x : ℕ → ℕ → ℝ) (v : ℕ → ℕ → E) := ∑ h ∈ range (7),cb (n (hm h)) (x h) (v h)
def Gr (n : ℕ → ℕ) (u v : ℕ → ℕ → E) (M : ℕ → ℕ → ℕ → ℝ) := ∀ h<7,∀ k<7,∀ i<n (hm h),∀ j<n (hm k),⟪u h i,v k j⟫=if h=k then M (hm h) i j else 0
lemma CBl (n x v) (w : E) : ⟪CB n x v,w⟫=∑ h ∈ range (7),dt (n (hm h)) (x h) fun i => ⟪v h i,w⟫ := by simp only [CB,sum_inner,cbl,dt]
variable {n : ℕ → ℕ} {u v : ℕ → ℕ → E} {M : ℕ → ℕ → ℕ → ℝ}
lemma Gr.one (g : Gr n u v M) (y) {h i} (a : h<7) (b : i<n (hm h)) : ⟪u h i,CB n y v⟫=mv (n (hm h)) (M (hm h)) (y h) i := by
  rw [CB,inner_sum,sum_eq_single_of_mem h (mem_range.2 a),cbr]
  --> ⊢ ∑ i_1 ∈ range (n (hm h)), y h i_1 * ⟪u h i, v h i_1⟫ = mv (n (hm h)) (M (hm h)) (y h) i
  · exact sc fun j c => by simp [g h a h a i b j c,mul_comm]
  --> ⊢ ∀ b ∈ range 7, b ≠ h → ⟪u h i, cb (n (hm b)) (y b) (v b)⟫ = 0
  · intro k c d; rw [cbr]; /-> k : ℕ;  c : k ∈ range 7;  d : k ≠ h  ⊢ ∑ i_1 ∈ range (n (hm k)), y k i_1 * ⟪u h i, v k i_1⟫ = 0 -/ exact sum_eq_zero fun j e => by simp [g h a k (mem_range.1 c) i b j (mem_range.1 e),d.symm]
lemma Gr.two (g : Gr n u v M) (x y) : ⟪CB n x u,CB n y v⟫=∑ h ∈ range (7),dt (n (hm h)) (x h) (mv (n (hm h)) (M (hm h)) (y h)) := by
  rw [CBl]; /-> ⊢ (∑ h ∈ range 7, dt (n (hm h)) (x h) fun i => ⟪u h i, CB n y v⟫) = … -/ exact sc fun h a => sc fun i b => by simp only [g.one y a b]
lemma Gr.le (g : Gr n v v M) (p : ∀ m<4,psd (n m) fun k l => dl k l-M m k l) (x) : ⟪CB n x v,CB n x v⟫≤∑ h ∈ range (7),dt (n (hm h)) (x h) (x h) := by
  rw [g.two]; refine sle fun h a => sub_nonneg.1 ((p _ (hm_lt a) (x h)).trans_eq ?_)
  --> h : ℕ;  a : h < 7
  --> ⊢ ∑ i ∈ range (n (hm h)), ∑ j ∈ range (n (hm h)), x h i * (fun k l => dl k l - M (hm h) k l) i j * x h j = dt (n (hm h)) (x h) (x h) - dt (n (hm h)) (x h) (mv (n (hm h)) (M (hm h)) (x h))
  rw [dt,dt,←sum_sub_distrib]; refine sc fun i b => ?_
  --> i : ℕ;  b : i < n (hm h)  ⊢ … = x h i * x h i - x h i * mv (n (hm h)) (M (hm h)) (x h) i
  simp [mul_sub,sub_mul,dl,b,mv,mul_sum,mul_assoc]
lemma Gr.res (g : Gr n v v M) (p : ∀ m<4,psd (n m) fun k l => dl k l-M m k l) (w : E) :
 ⟪w-CB n (fun h i => ⟪v h i,w⟫) v,w-CB n (fun h i => ⟪v h i,w⟫) v⟫≤⟪w,w⟫-∑ h ∈ range (7),∑ i ∈ range (n (hm h)),⟪v h i,w⟫^2 := by
  have := g.le p fun h i => ⟪v h i,w⟫
  --> this : ⟪CB n (fun h i => ⟪v h i, w⟫) v, CB n (fun h i => ⟪v h i, w⟫) v⟫ ≤ ∑ h ∈ range 7, dt (n (hm h)) (fun i => ⟪v h i, w⟫) fun i => ⟪v h i, w⟫
  rw [real_inner_sub_sub_self,real_inner_comm (CB _ _ _) w,CBl _ _ _ w]
  --> ⊢ (⟪w, w⟫ - 2 * ∑ h ∈ range 7, dt (n (hm h)) (fun i => ⟪v h i, w⟫) fun i => ⟪v h i, w⟫) + ⟪CB n (fun h i => ⟪v h i, w⟫) v, CB n (fun h i => ⟪v h i, w⟫) v⟫ ≤ …
  simp only [dt,sq] at *; /-> this : … ≤ ∑ h ∈ range 7, ∑ x ∈ range (n (hm h)), ⟪v h x, w⟫ * ⟪v h x, w⟫  ⊢ ⟪w, w⟫ - 2 * ∑ h ∈ range 7, ∑ x ∈ range (n (hm h)), ⟪v h x, w⟫ * ⟪v h x, w⟫ + … ≤ ⟪w, w⟫ - ∑ x ∈ range 7, ∑ x_1 ∈ range (n (hm x)), ⟪v x x_1, w⟫ * ⟪v x x_1, w⟫ -/ linarith
end
lemma ivt (x : ℕ → ℝ) {N r} (a : x 0≤r) (b : r<x N) : ∃ n<N,x n≤r ∧ r<x (n+1) := by
  induction N with
  | zero => linarith
  | succ N ih =>
    rcases le_or_gt (x N) r with h|h
    · exact ⟨N,by omega,h,b⟩
    · obtain ⟨n,c,d⟩ := ih h; exact ⟨n,by omega,d⟩
lemma kap (k j) : 0<ka k j := psp _
lemma kwp (k j) : 0≤kw k j := abs_nonneg _
lemma krp (k j) : 0<kr k j := mul_pos (psp _) (exp_pos _)
lemma ksp (k d) : 0≤ks k d := sum_nonneg fun j _ => mul_nonneg (kwp _ _) (exp_pos _).le
lemma ksm (k) {a b} (h : a≤b) : ks k b≤ks k a := sle fun j _ => mul_le_mul_of_nonneg_left (exp_le_exp.2 (by nlinarith [kap k j])) (kwp _ _)
lemma kup (F : Facts) (k) (hk : k<2) {r : ℝ} (h : 0<r) : 1/r≤kC k+ks k (r^2)+ps (kE k)*(r^2)⁻¹ := by
  have a := F.1 k hk
  --> a : 1 / kr k (sz 0) ≤ kC k
  have b := one_div_pos.2 (krp k (sz 0))
  --> b : 0 < 1 / kr k (sz 0)
  have c := ksp k (r^2)
  --> c : 0 ≤ ks k (r ^ 2)
  have e := psp (kE k)
  --> e : 0 < ps (kE k)
  rw [←div_eq_mul_inv]
  --> ⊢ 1 / r ≤ kC k + ks k (r ^ 2) + ps (kE k) / r ^ 2
  have d : 0≤ps (kE k)/r^2 := by positivity
  rcases lt_or_ge r (kr k 0) with u|u
  --> u : r < kr k 0
  · have : 1/r≤ps (kE k)/r^2 := by simp [kr] at u; field_simp; /-> u : r < ps (kE k)  ⊢ r ≤ ps (kE k) -/ exact u.le
    linarith
  --> u : kr k 0 ≤ r
  rcases le_or_gt (kr k (sz 0)) r with v|v
  --> v : kr k (sz 0) ≤ r
  · linarith [one_div_le_one_div_of_le (krp _ _) v]
  --> v : r < kr k (sz 0)
  obtain ⟨n,p,q,s⟩ := ivt (kr k) u v
  --> n : ℕ;  p : n < sz 0;  q : kr k n ≤ r;  s : r < kr k (n + 1)
  have t : r^2≤kr k (n+1)^2 := by gcongr
  linarith [F.2.1 n p k hk,one_div_le_one_div_of_le (krp _ _) q,ksm k t,div_le_div_of_nonneg_left e.le (by positivity) t]
lemma klo (F : Facts) (k) (hk : k<2) {r : ℝ} (h : 0<r) : ks (k+2) (r^2)≤1/r := by
  obtain ⟨a,b⟩ := F.2.2.1 k hk
  --> a : ks (k + 2) 0.0 * kr (k + 2) 0 ≤ 1
  --> b : ∑ j ∈ range (kn (k + 2)), kw (k + 2) j / ka (k + 2) j ≤ kr (k + 2) (sz 0)
  rw [le_div_iff₀ h]; rw [l0] at a
  --> a : ks (k + 2) 0 * kr (k + 2) 0 ≤ 1  ⊢ ks (k + 2) (r ^ 2) * r ≤ 1
  rcases lt_or_ge r (kr (k+2) 0) with u|u
  --> u : r < kr (k + 2) 0
  · exact (mul_le_mul (ksm _ (sq_nonneg r)) u.le h.le (ksp _ _)).trans a
  --> u : kr (k + 2) 0 ≤ r
  rcases le_or_gt (kr (k+2) (sz 0)) r with v|v
  --> v : kr (k + 2) (sz 0) ≤ r
  · have : ks (k+2) (r^2)*r^2≤r := by
      refine le_trans ?_ (b.trans v); rw [ks,sum_mul]; refine sle fun j _ => ?_
      --> j : ℕ;  x✝ : j < kn (k + 2)
      --> ⊢ kw (k + 2) j * rexp (-ka (k + 2) j * r ^ 2) * r ^ 2 ≤ kw (k + 2) j / ka (k + 2) j
      have := kap (k+2) j
      --> this : 0 < ka (k + 2) j
      rw [neg_mul,exp_neg,←div_eq_mul_inv,div_mul_eq_mul_div,div_le_div_iff₀ (exp_pos _) this]
      --> ⊢ kw (k + 2) j * r ^ 2 * ka (k + 2) j ≤ kw (k + 2) j * rexp (ka (k + 2) j * r ^ 2)
      nlinarith [add_one_le_exp (ka (k+2) j*r^2),kwp (k+2) j]
    nlinarith
  --> v : r < kr (k + 2) (sz 0)
  obtain ⟨n,p,q,s⟩ := ivt (kr (k+2)) u v
  --> n : ℕ;  p : n < sz 0;  q : kr (k + 2) n ≤ r;  s : r < kr (k + 2) (n + 1)
  exact (mul_le_mul (ksm _ (pow_le_pow_left₀ (krp _ _).le q 2)) s.le h.le (ksp _ _)).trans (F.2.2.2.1 n p k hk)
lemma chord (l m t K J : ℝ) (a : 0≤t) (b : 0≤1-t) (c : gk l m≤K) (d : gk l m≤J) : (1-t)*(exp l*max 0 (1-K))+t*(exp m*max 0 (1-J))≤exp ((1-t)*l+t*m) := by
  suffices ((1-t)*exp l+t*exp m)*max 0 (1-gk l m)≤exp ((1-t)*l+t*m) by
    --> this : ((1 - t) * rexp l + t * rexp m) * max 0 (1 - gk l m) ≤ rexp ((1 - t) * l + t * m)
    refine le_trans ?_ this; rw [add_mul,mul_assoc,mul_assoc]; /-> ⊢ … ≤ (1 - t) * (rexp l * max 0 (1 - gk l m)) + t * (rexp m * max 0 (1 - gk l m)) -/ gcongr
  rw [mul_max_of_nonneg _ _ (by positivity)]; refine max_le (by simp [exp_nonneg]) ?_
  --> ⊢ ((1 - t) * rexp l + t * rexp m) * (1 - gk l m) ≤ rexp ((1 - t) * l + t * m)
  have T (x y : ℝ) : exp x*(y-x+1)≤exp y := by
    have := add_one_le_exp (y-x); /-> this : y - x + 1 ≤ rexp (y - x) -/ rwa [exp_sub,le_div_iff₀' (exp_pos _)] at this
  have S (x : ℝ) : exp x=exp (x/2)^2 := by rw [sq,←exp_add,add_halves]
  have u := mul_le_mul_of_nonneg_left (T l ((1-t)*l+t*m)) b
  --> u : (1 - t) * (rexp l * ((1 - t) * l + t * m - l + 1)) ≤ (1 - t) * rexp ((1 - t) * l + t * m)
  have v := mul_le_mul_of_nonneg_left (T m ((1-t)*l+t*m)) a
  --> v : t * (rexp m * ((1 - t) * l + t * m - m + 1)) ≤ t * rexp ((1 - t) * l + t * m)
  have k : 0≤gk l m := by
    refine div_nonneg ?_ (by positivity)
    --> ⊢ 0 ≤ (m - l) * (rexp (m / 2) - rexp (l / 2))
    rcases le_total (l/2) (m/2) with h|h <;> nlinarith [exp_le_exp.2 h]
  have e : gk l m*(exp (l/2)+exp (m/2))=(m-l)*(exp (m/2)-exp (l/2)) := div_mul_cancel₀ _ (by positivity)
  have w := mul_nonneg k (sq_nonneg ((1-t)*exp (l/2)-t*exp (m/2)))
  --> w : 0 ≤ gk l m * ((1 - t) * rexp (l / 2) - t * rexp (m / 2)) ^ 2
  rw [S l] at u ⊢; rw [S m] at v ⊢
  --> u : (1 - t) * (rexp (l / 2) ^ 2 * ((1 - t) * l + t * m - l + 1)) ≤ (1 - t) * rexp ((1 - t) * l + t * m)
  --> v : t * (rexp (m / 2) ^ 2 * ((1 - t) * l + t * m - m + 1)) ≤ t * rexp ((1 - t) * l + t * m)
  --> ⊢ ((1 - t) * rexp (l / 2) ^ 2 + t * rexp (m / 2) ^ 2) * (1 - gk l m) ≤ rexp ((1 - t) * l + t * m)
  linear_combination u+v+w-t*(1-t)*(exp (l/2)+exp (m/2))*e
def Ok (g x n) := n<gN g+3 ∧ (gx g 0≤x → n<gN g+2)
lemma grid0 (g x) : ∃ n m,∃ t : ℝ,Ok g x n ∧ Ok g x m ∧ 0≤t ∧ 0≤1-t ∧ ∀ a b,0<a → (1-t)*glo g n a b+t*glo g m a b≤g1 a b x ∧ g1 a b x≤(1-t)*ghi g n a b+t*ghi g m a b := by
  have T (a b y : ℝ) (p : 0<a) (h : 0≤(x-y)*(y-b/(2*a))) : g1 a b x≤exp (ge a b y) := by
    refine exp_le_exp.2 ?_; unfold ge; field_simp at h; /-> h : 0 * 2 * a ≤ (x - y) * (y * 2 * a - b)  ⊢ b * x - a * x ^ 2 ≤ b * y - a * y ^ 2 -/ nlinarith [mul_nonneg p.le (sq_nonneg (x-y))]
  rcases lt_or_ge x (gx g 0) with u|u
  --> u : x < gx g 0
  · have o : Ok g x (gN g+2) := ⟨by omega,fun h => by linarith⟩
    refine ⟨_,_,0,o,o,le_rfl,by simp,fun a b p => ⟨by simp [glo,g1,exp_nonneg],?_⟩⟩
    --> a b : ℝ;  p : 0 < a  ⊢ g1 a b x ≤ (1 - 0) * ghi g (gN g + 2) a b + 0 * ghi g (gN g + 2) a b
    simp [ghi]; apply T _ _ _ p
    --> ⊢ 0 ≤ (x - min (b / (2 * a)) (gx g 0)) * (min (b / (2 * a)) (gx g 0) - b / (2 * a))
    rcases min_cases (b/(2*a)) (gx g 0) with h|h <;> rw [h.1] <;> nlinarith [h.2]
  --> u : gx g 0 ≤ x
  rcases le_or_gt (gx g (gN g)) x with v|v
  --> v : gx g (gN g) ≤ x
  · have o : Ok g x (gN g+1) := ⟨by omega,fun h => by omega⟩
    refine ⟨_,_,0,o,o,le_rfl,by simp,fun a b p => ⟨by simp [glo,g1,exp_nonneg],?_⟩⟩
    --> a b : ℝ;  p : 0 < a  ⊢ g1 a b x ≤ (1 - 0) * ghi g (gN g + 1) a b + 0 * ghi g (gN g + 1) a b
    simp [ghi]; apply T _ _ _ p
    --> ⊢ 0 ≤ (x - max (b / (2 * a)) (gx g (gN g))) * (max (b / (2 * a)) (gx g (gN g)) - b / (2 * a))
    rcases max_cases (b/(2*a)) (gx g (gN g)) with h|h <;> rw [h.1] <;> nlinarith [h.2]
  --> v : x < gx g (gN g)
  obtain ⟨n,p,q,s⟩ := ivt (gx g) u v
  --> n : ℕ;  p : n < gN g;  q : gx g n ≤ x;  s : x < gx g (n + 1)
  obtain ⟨r,t,A,B,C,D⟩ := Icc_subset_segment (𝕜:=ℝ) ⟨q,s.le⟩
  --> r t : ℝ;  A : 0 ≤ r;  B : 0 ≤ t;  C : r + t = 1;  D : r • gx g n + t • gx g (n + 1) = x
  obtain rfl : r=1-t := by linarith
  refine ⟨n,n+1,t,⟨by omega,fun _ => by omega⟩,⟨by omega,fun _ => by omega⟩,B,A,fun a b P => ?_⟩
  --> a b : ℝ;  P : 0 < a
  --> ⊢ (1 - t) * glo g n a b + t * glo g (n + 1) a b ≤ g1 a b x ∧ g1 a b x ≤ (1 - t) * ghi g n a b + t * ghi g (n + 1) a b
  have e : b*x-a*x^2=(1-t)*ge a b (gx g n)+t*ge a b (gx g (n+1))+a*t*(1-t)*(gx g (n+1)-gx g n)^2 := by
    rw [←D]; simp only [ge,smul_eq_mul]; /-> ⊢ b * ((1 - t) * gx g n + t * gx g (n + 1)) - a * ((1 - t) * gx g n + t * gx g (n + 1)) ^ 2 = (1 - t) * (b * gx g n - a * gx g n ^ 2) + t * (b * gx g (n + 1) - a * gx g (n + 1) ^ 2) + … -/ ring
  simp only [glo,ghi,p.le,show n+1≤gN g from p,if_true,l0,Nat.add_sub_cancel,g1,e]
  constructor
  --> ⊢ (1 - t) * (rexp (ge a b (gx g n)) * max 0 (1 - max (gk (ge a b (gx g (n - 1))) (ge a b (gx g n))) (gk (ge a b (gx g n)) (ge a b (gx g (n + 1)))))) + t * (rexp (ge a b (gx g (n + 1))) * max 0 (1 - max (gk (ge a b (gx g n)) (ge a b (gx g (n + 1)))) (gk (ge a b (gx g (n + 1))) (ge a b (gx g (n + 1 + 1)))))) ≤ rexp ((1 - t) * ge a b (gx g n) + t * ge a b (gx g (n + 1)) + a * t * (1 - t) * (gx g (n + 1) - gx g n) ^ 2)
  · exact (chord _ _ t _ _ B A (le_max_right _ _) (le_max_left _ _)).trans (exp_le_exp.2 (le_add_of_nonneg_right (by positivity)))
  --> ⊢ rexp ((1 - t) * ge a b (gx g n) + t * ge a b (gx g (n + 1)) + a * t * (1 - t) * (gx g (n + 1) - gx g n) ^ 2) ≤ (1 - t) * rexp (ge a b (gx g n) + a * max ((gx g n - gx g (n - 1)) ^ 2) ((gx g (n + 1) - gx g n) ^ 2) / 4) + t * rexp (ge a b (gx g (n + 1)) + a * max ((gx g (n + 1) - gx g n) ^ 2) ((gx g (n + 1 + 1) - gx g (n + 1)) ^ 2) / 4)
  · refine le_trans (exp_le_exp.2 ?_) (convexOn_exp.2 trivial trivial A B C)
    --> ⊢ … + … ≤ (1 - t) • … + t • …
    simp only [smul_eq_mul]
    --> ⊢ … ≤ (1 - t) * … + t * …
    trans (1-t)*(ge a b (gx g n)+a*(gx g (n+1)-gx g n)^2/4)+t*(ge a b (gx g (n+1))+a*(gx g (n+1)-gx g n)^2/4)
    --> ⊢ … ≤ (1 - t) * (ge a b (gx g n) + a * (gx g (n + 1) - gx g n) ^ 2 / 4) + t * (ge a b (gx g (n + 1)) + a * (gx g (n + 1) - gx g n) ^ 2 / 4)
    · linarith [mul_nonneg P.le (sq_nonneg ((t-1/2)*(gx g (n+1)-gx g n)))]
    --> ⊢ (1 - t) * (ge a b (gx g n) + a * (gx g (n + 1) - gx g n) ^ 2 / 4) + t * (ge a b (gx g (n + 1)) + a * (gx g (n + 1) - gx g n) ^ 2 / 4) ≤ …
    · gcongr <;> simp
structure Av (g : ℕ) (x : ℝ) (A : (ℕ → ℝ) → ℝ) : Prop where
  add : ∀ f h : ℕ → ℝ,A (fun n => f n+h n)=A f+A h
  mul : ∀ c (f : ℕ → ℝ),A (fun n => c*f n)=c*A f
  sum : ∀ N (f : ℕ → ℕ → ℝ),A (fun n => ∑ i ∈ range (N),f i n)=∑ i ∈ range (N),A (f i)
  low : ∀ {L} {f : ℕ → ℝ},(∀ n,Ok g x n → L≤f n) → L≤A f
  term : ∀ a b c w (f : ℕ → ℝ),0<a → 0≤w → (∀ n,f n≤w*(c*gb g n a b c)) → A f≤w*(c*g1 a b x)
lemma grid (g x) : ∃ A,Av g x A := by
  obtain ⟨n,m,t,p,q,A,B,h⟩ := grid0 g x
  --> n m : ℕ;  t : ℝ;  p : Ok g x n;  q : Ok g x m;  A : 0 ≤ t;  B : 0 ≤ 1 - t
  --> h : ∀ (a b : ℝ), 0 < a → (1 - t) * glo g n a b + t * glo g m a b ≤ g1 a b x ∧ g1 a b x ≤ (1 - t) * ghi g n a b + t * ghi g m a b
  refine ⟨fun f => (1-t)*f n+t*f m,fun _ _ => by ring,fun _ _ => by ring,fun _ _ => by simp [mul_sum,sum_add_distrib],fun h => by nlinarith [h n p,h m q],fun a b c w f P W H => ?_⟩
  --> a b c w : ℝ;  f : ℕ → ℝ;  P : 0 < a;  W : 0 ≤ w;  H : ∀ (n : ℕ), f n ≤ w * (c * gb g n a b c)
  --> ⊢ (1 - t) * f n + t * f m ≤ w * (c * g1 a b x)
  have : c*((1-t)*gb g n a b c+t*gb g m a b c)≤c*g1 a b x := by
    unfold gb; split_ifs with s
    --> s : 0 ≤ c  ⊢ c * ((1 - t) * glo g n a b + t * glo g m a b) ≤ c * g1 a b x
    · exact mul_le_mul_of_nonneg_left (h a b P).1 s
    --> s : ¬0 ≤ c  ⊢ c * ((1 - t) * ghi g n a b + t * ghi g m a b) ≤ c * g1 a b x
    · exact mul_le_mul_of_nonpos_left (h a b P).2 (by linarith)
  linear_combination w*this+(1-t)*H n+t*H m
lemma gbp (g n a b c) : 0≤gb g n a b c := by
  unfold gb; split_ifs
  --> h✝ : 0 ≤ c  ⊢ 0 ≤ glo g n a b
  · simp only [glo,l0]; /-> ⊢ 0 ≤ if n ≤ gN g then rexp (ge a b (gx g n)) * max 0 (1 - max (gk (ge a b (gx g (n - 1))) (ge a b (gx g n))) (gk (ge a b (gx g n)) (ge a b (gx g (n + 1))))) else 0 -/ positivity
  --> h✝ : ¬0 ≤ c  ⊢ 0 ≤ ghi g n a b
  · exact exp_nonneg _
lemma Av.two {g h x y A B} (p : Av g x A) (q : Av h y B) (a b d c w) (P : 0<a) (W : 0≤w) (f : ℕ → ℕ → ℝ) (e : ∀ n m,f n m=w*c*gb g n a b c*gb h m a d c) : A (fun n => B (f n))≤w*c*g1 a b x*g1 a d y := by
  refine (p.term a b c (w*g1 a d y) _ P (mul_nonneg W (exp_nonneg _)) fun n => ?_).trans_eq (by ring)
  --> n : ℕ  ⊢ B (f n) ≤ w * g1 a d y * (c * gb g n a b c)
  exact (q.term a d c (w*gb g n a b c) _ P (mul_nonneg W (gbp ..)) fun m => by rw [e]; linarith).trans_eq (by ring)
lemma vi0 (a b) : vi a b=0 ↔ a≤b := by simp [vi]
def TF (y x) := ∑ j ∈ range (tn y),tc y j*g3 (ta y j) (tb y j 0) (tb y j 1) (tb y j 2) x
lemma tgrid (F : Facts) (x) : -pa 1≤TF 0 x+TF 1 x ∧ -pa 2≤TF 2 x := by
  obtain ⟨A,p⟩ := grid 2 (co 0 x)
  --> A : (ℕ → ℝ) → ℝ;  p : Av 2 (co 0 x) A
  obtain ⟨B,q⟩ := grid 3 (co 1 x)
  --> B : (ℕ → ℝ) → ℝ;  q : Av 3 (co 1 x) B
  obtain ⟨C,r⟩ := grid 4 (co 2 x)
  --> C : (ℕ → ℝ) → ℝ;  r : Av 4 (co 2 x) C
  let T (y a b c) := ∑ j ∈ range (tn y),(if j<tn y then tc y j*tg a 0 y j*tg b 1 y j else 0.0)*tg c 2 y j
  have H (a b c) (u : a<gN 2+3) (v : b<gN 3+3) (w : c<gN 4+3) : -pa 1≤T 0 a b c+T 1 a b c ∧ -pa 2≤T 2 a b c := by
    have := F.2.2.2.2.2.2.2.2.1.1 a u b v
    --> this : tok a b = 0
    simp only [tok,sum_eq_zero_iff,Nat.add_eq_zero_iff,vi0,mem_range] at this
    have Z (y) (hy : y<3) (f : ℕ → ℝ) : ∑ j ∈ range (tn y),f j*tg c 2 y j=∑ g ∈ range (tG y),(∑ j ∈ range (tL y g),f (tO y g+j))*tgz c y g := by
      obtain ⟨z,e,G⟩ := F.2.2.2.2.2.2.2.2.1.2 y hy
      --> z : tO y 0 = 0;  e : tO y (tG y) = tn y
      --> G : ∀ g < tG y, tO y (g + 1) = tO y g + tL y g ∧ ∀ j < tL y g, tO y g + j < tn y ∧ ta y (tO y g + j) = ta y (tO y g) ∧ tb y (tO y g + j) 2 = tb y (tO y g) 2 ∧ 0 < tc y (tO y g + j) * tc y (tO y g)
      suffices h : ∀ n,n ≤ tG y → ∑ j ∈ range (tO y n),f j*tg c 2 y j=∑ g ∈ range n,(∑ j ∈ range (tL y g),f (tO y g+j))*tgz c y g by rw [←h _ le_rfl,e]
      clear this; intro n; induction n with
      --> ⊢ 0 ≤ tG y → ∑ j ∈ range (tO y 0), f j * tg c 2 y j = ∑ g ∈ range 0, …
      | zero => simp [z]
      | succ n I =>
        --> n : ℕ
        --> I : n ≤ tG y → ∑ j ∈ range (tO y n), f j * tg c 2 y j = ∑ g ∈ range n, (∑ j ∈ range (tL y g), f (tO y g + j)) * tgz c y g
        --> ⊢ n + 1 ≤ tG y → ∑ j ∈ range (tO y (n + 1)), f j * tg c 2 y j = ∑ g ∈ range (n + 1), …
        intro h; obtain ⟨s,t⟩ := G n h
        --> h : n + 1 ≤ tG y;  s : tO y (n + 1) = tO y n + tL y n
        --> t : ∀ j < tL y n, tO y n + j < tn y ∧ ta y (tO y n + j) = ta y (tO y n) ∧ tb y (tO y n + j) 2 = tb y (tO y n) 2 ∧ 0 < tc y (tO y n + j) * tc y (tO y n)
        rw [s,sum_range_add,I (by omega),sum_range_succ,sum_mul]; congr 1
        --> ⊢ ∑ x ∈ range (tL y n), f (tO y n + x) * tg c 2 y (tO y n + x) = ∑ i ∈ range (tL y n), f (tO y n + i) * tgz c y n
        refine sc fun j J => ?_
        --> j : ℕ;  J : j < tL y n  ⊢ f (tO y n + j) * tg c 2 y (tO y n + j) = f (tO y n + j) * tgz c y n
        obtain ⟨t1,t2,t3,t4⟩ := t j J
        --> t1 : tO y n + j < tn y;  t2 : ta y (tO y n + j) = ta y (tO y n)
        --> t3 : tb y (tO y n + j) 2 = tb y (tO y n) 2;  t4 : 0 < tc y (tO y n + j) * tc y (tO y n)
        rw [tgz,if_pos (show n<tG y from h),tg,tg,if_pos t1,if_pos (show tO y n<tn y by omega),t2,t3,gb,gb]
        --> ⊢ (f (tO y n + j) * if 0 ≤ tc y (tO y n + j) then glo (2 + 2) c (ta y (tO y n)) (tb y (tO y n) 2) else ghi (2 + 2) c (ta y (tO y n)) (tb y (tO y n) 2)) = f (tO y n + j) * if 0 ≤ tc y (tO y n) then glo (2 + 2) c (ta y (tO y n)) (tb y (tO y n) 2) else ghi (2 + 2) c (ta y (tO y n)) (tb y (tO y n) 2)
        rcases mul_pos_iff.1 (show 0<tc y (tO y n+j)*tc y (tO y n) by simpa using t4) with ⟨p,q⟩|⟨p,q⟩
        --> p : 0 < tc y (tO y n + j);  q : 0 < tc y (tO y n)
        · rw [if_pos p.le,if_pos q.le]
        --> p : tc y (tO y n + j) < 0;  q : tc y (tO y n) < 0
        · rw [if_neg p.not_ge,if_neg q.not_ge]
    simp only [T]; rw [Z 0 (by omega),Z 1 (by omega),Z 2 (by omega)]
    exact this c w
  have K (y) : (A fun a => B fun b => C fun c => T y a b c)≤TF y x := by
    simp only [T,p.sum,q.sum,r.sum]; refine sle fun j h => ?_
    --> j : ℕ;  h : j < tn y
    --> ⊢ (A fun n => B fun n_1 => C fun n_2 => (if j < tn y then tc y j * tg n 0 y j * tg n_1 1 y j else 0.0) * tg n_2 2 y j) ≤ tc y j * g3 (ta y j) (tb y j 0) (tb y j 1) (tb y j 2) x
    have P : 0<ta y j := by unfold ta; /-> ⊢ 0 < if y = 0 then ve j else qa j 0 -/ split_ifs <;> exact psp _
    refine (p.term _ (tb y j 0) (tc y j) (g1 (ta y j) (tb y j 1) (co 1 x)*g1 (ta y j) (tb y j 2) (co 2 x)) _ P (by unfold g1; positivity) fun a => ?_).trans_eq (by unfold g3; /-> ⊢ g1 (ta y j) (tb y j 1) (co 1 x) * g1 (ta y j) (tb y j 2) (co 2 x) * (tc y j * g1 (ta y j) (tb y j 0) (co 0 x)) = tc y j * (g1 (ta y j) (tb y j 0) (co 0 x) * g1 (ta y j) (tb y j 1) (co 1 x) * g1 (ta y j) (tb y j 2) (co 2 x)) -/ ring)
    --> a : ℕ
    --> ⊢ (B fun n => C fun n_1 => (if j < tn y then tc y j * tg a 0 y j * tg n 1 y j else 0.0) * tg n_1 2 y j) ≤ g1 (ta y j) (tb y j 1) (co 1 x) * g1 (ta y j) (tb y j 2) (co 2 x) * (tc y j * gb 2 a (ta y j) (tb y j 0) (tc y j))
    exact (q.two r _ (tb y j 1) (tb y j 2) (tc y j) _ P (gbp 2 a (ta y j) (tb y j 0) (tc y j)) _ fun b c => by simp only [tg,h,if_true]; ring).trans_eq (by ring)
  have u := p.low fun a u => q.low fun b v => r.low fun c w => (H a b c u.1 v.1 w.1).1
  --> u : -pa 1 ≤ A fun a => B fun b => C fun c => T 0 a b c + T 1 a b c
  have v := p.low fun a u => q.low fun b v => r.low fun c w => (H a b c u.1 v.1 w.1).2
  --> v : -pa 2 ≤ A fun a => B fun b => C (T 2 a b)
  simp only [p.add,q.add,r.add] at u
  --> u : -pa 1 ≤ (A fun n => B fun n_1 => C (T 0 n n_1)) + A fun n => B fun n_1 => C (T 1 n n_1)
  exact ⟨u.trans (add_le_add (K 0) (K 1)),v.trans (K 2)⟩
def gz (a b x) := g3 a 0 0 b x
lemma gz_e (a b x) : gz a b x=exp (b*co 2 x-a*(rh x+co 2 x^2)) := by simp only [gz,g3,g1,←exp_add,rh]; /-> ⊢ rexp (0 * co 0 x - a * co 0 x ^ 2 + (0 * co 1 x - a * co 1 x ^ 2) + (b * co 2 x - a * co 2 x ^ 2)) = rexp (b * co 2 x - a * (co 0 x ^ 2 + co 1 x ^ 2 + co 2 x ^ 2)) -/ ring_nf
lemma gz_add (a b c d x) : gz (a+c) (b+d) x=gz a b x*gz c d x := by simp only [gz_e,←exp_add]; /-> ⊢ rexp ((b + d) * co 2 x - (a + c) * (rh x + co 2 x ^ 2)) = rexp (b * co 2 x - a * (rh x + co 2 x ^ 2) + (d * co 2 x - c * (rh x + co 2 x ^ 2))) -/ ring_nf
def WF (y n x) := ∑ j ∈ range (wn y n),wc y n j*gz (wa y n j) (wb y n j) x
lemma ctp (n) : 0<ct n := mul_pos two_pos (psp _)
lemma clp (n) {a} (h : 0<a) : 0<a*cl n a := mul_pos h (div_pos (ctp n) (add_pos h (ctp n)))
lemma wgrid (F : Facts) (x) : pa 0≤∑ n ∈ range (6),WF 0 n x+∑ n ∈ range (sz 1),(WF 1 n x+kw 2 (cI n)/2*WF 2 n x) ∧ ∀ k<kn 2,-1≤∑ n ∈ range (sz 1),if cI n=k then WF 2 n x else 0 := by
  obtain ⟨A,p⟩ := grid 0 √(rh x)
  --> A : (ℕ → ℝ) → ℝ;  p : Av 0 (√(rh x)) A
  obtain ⟨B,q⟩ := grid 1 (co 2 x)
  --> B : (ℕ → ℝ) → ℝ;  q : Av 1 (co 2 x) B
  obtain ⟨T,e⟩ : ∃ T,T=fun y n r z => ∑ j ∈ range (wn y n),wr r y n j*if j<wn y n then gb 1 z (wa y n j) (wb y n j) (wc y n j) else 0.0 := ⟨_,rfl⟩
  have H (r z) (u : Ok 0 √(rh x) r) (v : z<gN 1+3) : pa 0≤∑ n ∈ range (6),T 0 n r z+∑ n ∈ range (sz 1),(T 1 n r z+kw 2 (cI n)/2*T 2 n r z) ∧ ∀ k<kn 2,-1≤∑ n ∈ range (sz 1),dl (cI n) k*T 2 n r z := by
    have := F.2.2.2.2.2.1 z v
    --> this : wok z = 0
    simp only [wok,sum_eq_zero_iff,Nat.add_eq_zero_iff,vi0,mem_range] at this
    simpa only [e,dl,l0,l1,boole_mul] using this r (u.2 (F.2.2.2.2.1.1.trans (sqrt_nonneg _)))
  have K (y n) : (A fun r => B (T y n r))≤WF y n x := by
    simp only [e,p.sum,q.sum]; refine sle fun j h => ?_
    --> j : ℕ;  h : j < wn y n
    --> ⊢ (A fun n_1 => B fun n_2 => wr n_1 y n j * if j < wn y n then gb 1 n_2 (wa y n j) (wb y n j) (wc y n j) else 0.0) ≤ wc y n j * gz (wa y n j) (wb y n j) x
    have P : 0<wa y n j := by
      unfold wa; split_ifs
      --> h✝¹ : y = 0;  h✝ : n < 5  ⊢ 0 < ka 0 j
      exacts [psp _,psp _,add_pos (psp _) (clp _ (psp _)),add_pos (psp _) (psp _)]
    refine (p.two q _ 0 (wb y n j) (wc y n j) 1 P zero_le_one _ fun b c => by simp [wr,h]).trans_eq ?_
    --> ⊢ 1 * wc y n j * g1 (wa y n j) 0 √(rh x) * g1 (wa y n j) (wb y n j) (co 2 x) = …
    rw [one_mul,mul_assoc,g1,g1,←exp_add,sq_sqrt (by unfold rh; positivity),gz_e]; /-> ⊢ wc y n j * rexp (0 * √(rh x) - wa y n j * rh x + (wb y n j * co 2 x - wa y n j * co 2 x ^ 2)) = wc y n j * rexp (wb y n j * co 2 x - wa y n j * (rh x + co 2 x ^ 2)) -/ ring_nf
  clear e
  constructor
  --> ⊢ pa 0 ≤ ∑ n ∈ range 6, WF 0 n x + ∑ n ∈ range (sz 1), (WF 1 n x + kw 2 (cI n) / 2 * WF 2 n x)
  · have u := p.low fun a u => q.low fun b v => (H a b u v.1).1
    --> u : pa 0 ≤ A fun a => B fun b => ∑ n ∈ range 6, T 0 n a b + ∑ n ∈ range (sz 1), (T 1 n a b + kw 2 (cI n) / 2 * T 2 n a b)
    simp only [p.add,q.add,p.sum,q.sum,p.mul,q.mul] at u
    --> u : pa 0 ≤ (∑ i ∈ range 6, A fun n => B (T 0 i n)) + ∑ x ∈ range (sz 1), ((A fun n => B (T 1 x n)) + kw 2 (cI x) / 2 * A fun n => B (T 2 x n))
    exact u.trans (add_le_add (sle fun n _ => K 0 n) (sle fun n _ => add_le_add (K 1 n) (mul_le_mul_of_nonneg_left (K 2 n) (div_nonneg (kwp _ _) two_pos.le))))
  --> ⊢ ∀ k < kn 2, -1 ≤ ∑ n ∈ range (sz 1), if cI n = k then WF 2 n x else 0
  · intro k hk
    --> k : ℕ;  hk : k < kn 2
    have u := p.low fun a u => q.low fun b v => (H a b u v.1).2 k hk
    --> u : -1 ≤ A fun a => B fun b => ∑ n ∈ range (sz 1), dl (cI n) k * T 2 n a b
    simp only [p.sum,q.sum,p.mul,q.mul] at u
    --> u : -1 ≤ ∑ x ∈ range (sz 1), dl (cI x) k * A fun n => B (T 2 x n)
    refine u.trans (sle fun n _ => ?_); unfold dl; /-> n : ℕ;  x✝ : n < sz 1  ⊢ ((if cI n = k then 1.0 else 0.0) * A fun n_1 => B (T 2 n n_1)) ≤ if cI n = k then WF 2 n x else 0 -/ split_ifs <;> simp [K]
end

noncomputable section
open MeasureTheory Finset Real Numerics
open scoped RealInnerProductSpace
attribute [-simp] inner_self_eq_norm_sq_to_K
def rot (t : ℝ) : Space×Space →ₗ[ℝ] Space×Space where
  toFun z := (cos t • z.1+sin t • z.2,(-sin t) • z.1+cos t • z.2)
  map_add' a b := by ext1 <;> simp <;> module
  map_smul' a b := by ext1 <;> simp <;> module
lemma rot_ap (t z) : rot t z=(cos t • z.1+sin t • z.2,(-sin t) • z.1+cos t • z.2) := rfl
lemma co_e (k x) : co k x=x k := rfl
lemma cs1 {f : ℝ → ℝ} (c : Continuous f) {L : ℝ} (p : 0<L) : (∫ t in 0..L,f t)^2≤L*∫ t in 0..L,f t^2 := …  -- left out, as it's proved elsewhere
lemma poin0 {a : ℝ} (p : 0<a) (f : H1) (g : Fin 3 → H1) (H : Has f g) (m : Space) :
 (∫ x,g3 a 0 0 0 x*f (x+m)^2)≤(∫ x,g3 a 0 0 0 x*f (x+m))^2/I0 a 0+π^2/(16*a)*∫ x,g3 a 0 0 0 x*∑ k,g k (x+m)^2 := by
  have i0 : ∫ x,g3 a 0 0 0 x=I0 a 0 := pint' p 0 0 0 [(1,0,0,0)] (by simp [pev]) (by simp [pex,mom])
  have i2 (v : Fin 3 → ℝ) : ∫ x,g3 a 0 0 0 x*(∑ k,co k x*v k)^2=I0 a 0/(2*a)*∑ k,v k^2 :=
    pint' p 0 0 0 [(v 0^2,2,0,0),(v 1^2,0,2,0),(v 2^2,0,0,2),(2*v 0*v 1,1,1,0),(2*v 0*v 2,1,0,1),(2*v 1*v 2,0,1,1)] (fun x => by simp only [pev_cons,pev_nil,Fin.sum_univ_three]; ring) (by simp [pex,mom,Fin.sum_univ_three]; /-> v : Fin 3 → ℝ  ⊢ (v 0 ^ 2 * (a⁻¹ * 2⁻¹) + (v 1 ^ 2 * (a⁻¹ * 2⁻¹) + v 2 ^ 2 * (a⁻¹ * 2⁻¹))) * I0 a 0 = I0 a 0 / (2 * a) * (v 0 ^ 2 + v 1 ^ 2 + v 2 ^ 2) -/ ring)
  let w (z : Space×Space) := g3 a 0 0 0 z.1*g3 a 0 0 0 z.2
  have wd : De w := De.two (g3_de p 0 0 0) (g3_de p 0 0 0) continuous_fst continuous_snd fun z => by simp [Prod.norm_def]
  have wm := wd.mo
  --> wm : Mo w
  have wp (z) : 0<w z := mul_pos (g3_pos ..) (g3_pos ..)
  have wr (t z) : w (rot t z)=w z := by
    simp only [w,g3,g1,←exp_add]; congr 1; simp [rot_ap,co_e]
    linear_combination -a*(z.1 0^2+z.1 1^2+z.1 2^2+z.2 0^2+z.2 1^2+z.2 2^2)*sin_sq_add_cos_sq t
  have mp (t) : MeasurePreserving (rot t) := by
    refine presv _ (Function.LeftInverse.injective (g:=rot (-t)) fun z => ?_) w wd.1 (wr t) (wd.pos wp).ne'
    --> z : Space × Space  ⊢ (rot (-t)) ((rot t) z) = z
    ext k <;> simp [rot_ap]
    --> k : Fin 3
    --> ⊢ cos t * (cos t * z.1.ofLp k) + cos t * (sin t * z.2.ofLp k) + (sin t * (sin t * z.1.ofLp k) + -(sin t * (cos t * z.2.ofLp k))) = z.1.ofLp k
    · linear_combination z.1 k*sin_sq_add_cos_sq t
    --> k : Fin 3
    --> ⊢ sin t * (cos t * z.1.ofLp k) + sin t * (sin t * z.2.ofLp k) + (-(cos t * (sin t * z.1.ofLp k)) + cos t * (cos t * z.2.ofLp k)) = z.2.ofLp k
    · linear_combination z.2 k*sin_sq_add_cos_sq t
  have M (u : H1) (q : Space×Space → Space) (c : Continuous q) : Mo fun z => u (q z) := by
    obtain ⟨C,h⟩ := u.de.bd; /-> C : ℝ;  h : ∀ (x : Space), |↑u x| ≤ C -/ exact Mo.bdd (u.co.comp c) C fun _ => h _
  have m1 (u : H1) := M u (fun z => z.1+m) (by fun_prop)
  --> m1 : ∀ (u : H1), Mo fun z => ↑u (z.1 + m)
  have m2 := M f (fun z => z.2+m) (by fun_prop)
  --> m2 : Mo fun z => ↑f (z.2 + m)
  let Q (z : Space×Space) := ∑ k,co k z.2*g k (z.1+m)
  have mQ : Mo Q := Mo.sum _ fun k => (Mo.lin ((EuclideanSpace.proj k).comp (.snd ℝ Space Space))).mul (m1 _)
  let R (z) := w z*Q z^2
  have dR : De R := by fun_prop
  have Rp (z) : 0≤R z := mul_nonneg (wp z).le (sq_nonneg _)
  have iR (t) : ∫ z,R (rot t z)=∫ z,R z := icomp (mp t) dR.1
  have rc : Continuous fun s : ℝ×(Space×Space) => rot s.1 s.2 := by simp only [rot_ap]; /-> ⊢ Continuous fun s => (cos s.1 • s.2.1 + sin s.1 • s.2.2, -sin s.1 • s.2.1 + cos s.1 • s.2.2) -/ fun_prop
  have hp := pi_div_two_pos
  --> hp : 0 < π / 2
  have I : Integrable (Function.uncurry fun t z => R (rot t z)) ((volume.restrict (Set.Ioc 0 (π/2))).prod volume) := by
    refine (integrable_prod_iff (dR.1.comp rc).aestronglyMeasurable).2 ⟨.of_forall fun t => (mp t).integrable_comp_of_integrable dR.int,?_⟩
    --> ⊢ Integrable (fun x => ∫ (y : Space × Space), ‖(R ∘ fun s => (rot s.1) s.2) (x, y)‖ ∂volume) …
    simp only [Function.comp,norm_of_nonneg (Rp _),iR]; /-> ⊢ Integrable (fun x => ∫ (z : Space × Space), R z) (volume.restrict (Set.Ioc 0 (π / 2))) -/ exact integrable_const _
  have pt (z : Space×Space) : w z*(f (z.2+m)-f (z.1+m))^2≤π/2*∫ t in Set.Ioc 0 (π/2),R (rot t z) := by
    have c : Continuous fun t => Q (rot t z) := mQ.1.comp (by simp only [rot_ap]; /-> ⊢ Continuous fun t => (cos t • z.1 + sin t • z.2, -sin t • z.1 + cos t • z.2) -/ fun_prop)
    have d (t) : HasDerivAt (fun t => f (cos t • z.1+sin t • z.2+m)) (Q (rot t z)) t := by
      have e (x y : Space) : fderiv ℝ f x y=∑ k,co k y*g k x := by
        have : y=∑ k,co k y • e3 k := by ext k; /-> k : Fin 3  ⊢ y.ofLp k = (∑ k, co k y • e3 k).ofLp k -/ fin_cases k <;> simp [e3,co_e,Fin.sum_univ_three]
        conv_lhs => rw [this]
        --> ⊢ (fderiv ℝ (↑f) x) (∑ k, co k y • e3 k) = ∑ k, co k y * ↑(g k) x
        simp only [map_sum,map_smul,smul_eq_mul,(H.2 _).eq H.1]
      exact ((H.1 _).hasFDerivAt.comp_hasDerivAt t ((((hasDerivAt_cos t).smul_const z.1).add ((hasDerivAt_sin t).smul_const z.2)).add_const m)).congr_deriv (e _ _)
    have := cs1 c hp
    --> this : (∫ (t : ℝ) in 0..π / 2, Q ((rot t) z)) ^ 2 ≤ π / 2 * ∫ (t : ℝ) in 0..π / 2, Q ((rot t) z) ^ 2
    rw [intervalIntegral.integral_eq_sub_of_hasDerivAt (fun t _ => d t) (c.intervalIntegrable _ _),intervalIntegral.integral_of_le hp.le] at this
    --> this : (↑f (cos (π / 2) • z.1 + sin (π / 2) • z.2 + m) - ↑f (cos 0 • z.1 + sin 0 • z.2 + m)) ^ 2 ≤ π / 2 * ∫ (x : ℝ) in Set.Ioc 0 (π / 2), Q ((rot x) z) ^ 2 ∂volume
    simp at this
    --> this : (↑f (z.2 + m) - ↑f (z.1 + m)) ^ 2 ≤ π / 2 * ∫ (x : ℝ) in Set.Ioc 0 (π / 2), Q ((rot x) z) ^ 2 ∂volume
    simp only [R,wr,integral_const_mul]; /-> ⊢ w z * (↑f (z.2 + m) - ↑f (z.1 + m)) ^ 2 ≤ π / 2 * (w z * ∫ (a : ℝ) in Set.Ioc 0 (π / 2), Q ((rot a) z) ^ 2) -/ nlinarith [wp z]
  have m3 := m1 f
  --> m3 : Mo fun z => ↑f (z.1 + m)
  have K := integral_mono (wd.mul' ((m2.sub m3).pow 2)).int (I.integral_prod_right.const_mul (π/2)) pt
  --> K : ∫ (x : Space × Space), w x * (↑f (x.2 + m) - ↑f (x.1 + m)) ^ 2 ≤ ∫ (x : Space × Space), π / 2 * ∫ (x_1 : ℝ) in Set.Ioc 0 (π / 2), Function.uncurry (fun t z => R ((rot t) z)) (x_1, x)
  simp only [Function.uncurry] at K
  --> K : … ≤ ∫ (x : Space × Space), π / 2 * ∫ (x_1 : ℝ) in Set.Ioc 0 (π / 2), R ((rot x_1) x)
  rw [integral_const_mul,←integral_integral_swap I] at K
  --> K : … ≤ π / 2 * ∫ (x : ℝ) in Set.Ioc 0 (π / 2), ∫ (y : Space × Space), R ((rot x) y)
  simp only [iR] at K
  --> K : … ≤ π / 2 * ∫ (x : ℝ) in Set.Ioc 0 (π / 2), ∫ (z : Space × Space), R z
  have e1 : ∫ z,R z=I0 a 0/(2*a)*∫ x,g3 a 0 0 0 x*∑ k,g k (x+m)^2 := by
    rw [Measure.volume_eq_prod,integral_prod _ dR.int,←integral_const_mul]
    --> ⊢ ∫ (x : Space) (y : Space), R (x, y) = ∫ (a_1 : Space), I0 a 0 / (2 * a) * (g3 a 0 0 0 a_1 * ∑ k, ↑(g k) (a_1 + m) ^ 2)
    congr 1; ext x; simp only [R,w,Q,mul_assoc,integral_const_mul,i2]; /-> x : Space  ⊢ g3 a 0 0 0 x * (I0 a 0 / (2 * a) * ∑ k, ↑(g k) (x + m) ^ 2) = I0 a 0 / (2 * a) * (g3 a 0 0 0 x * ∑ k, ↑(g k) (x + m) ^ 2) -/ ring
  have e2 (i j : ℕ) : ∫ z,w z*(f (z.1+m)^i*f (z.2+m)^j)=(∫ x,g3 a 0 0 0 x*f (x+m)^i)*∫ x,g3 a 0 0 0 x*f (x+m)^j := by
    rw [←integral_prod_mul]; congr 1; ext z; simp only [w]; /-> z : Space × Space  ⊢ g3 a 0 0 0 z.1 * g3 a 0 0 0 z.2 * … = g3 a 0 0 0 z.1 * ↑f (z.1 + m) ^ i * (g3 a 0 0 0 z.2 * ↑f (z.2 + m) ^ j) -/ ring
  have e3 : ∫ z,w z*(f (z.2+m)-f (z.1+m))^2=∫ z,(w z*(f (z.1+m)^2*f (z.2+m)^0)+w z*(f (z.1+m)^0*f (z.2+m)^2)-2*(w z*(f (z.1+m)^1*f (z.2+m)^1))) := by congr 1; ext z; /-> z : Space × Space  ⊢ w z * (↑f (z.2 + m) - ↑f (z.1 + m)) ^ 2 = w z * (↑f (z.1 + m) ^ 2 * ↑f (z.2 + m) ^ 0) + w z * (↑f (z.1 + m) ^ 0 * ↑f (z.2 + m) ^ 2) - 2 * (w z * (↑f (z.1 + m) ^ 1 * ↑f (z.2 + m) ^ 1)) -/ ring
  have dd (i j : ℕ) := wd.mul' ((m3.pow i).mul (m2.pow j))
  --> dd : ∀ (i j : ℕ), De fun x => w x * (↑f (x.1 + m) ^ i * ↑f (x.2 + m) ^ j)
  rw [e3,isub ((dd 2 0).add (dd 0 2)) (De.mul (Mo.const 2) (dd 1 1)),iadd (dd 2 0) (dd 0 2),integral_const_mul,e2,e2,e2,e1] at K
  --> K : (((∫ (x : Space), g3 a 0 0 0 x * ↑f (x + m) ^ 2) * ∫ (x : Space), g3 a 0 0 0 x * ↑f (x + m) ^ 0) + (∫ (x : Space), g3 a 0 0 0 x * ↑f (x + m) ^ 0) * ∫ (x : Space), g3 a 0 0 0 x * ↑f (x + m) ^ 2) - 2 * ((∫ (x : Space), g3 a 0 0 0 x * ↑f (x + m) ^ 1) * ∫ (x : Space), g3 a 0 0 0 x * ↑f (x + m) ^ 1) ≤ π / 2 * ∫ (x : ℝ) in Set.Ioc 0 (π / 2), I0 a 0 / (2 * a) * ∫ (x : Space), g3 a 0 0 0 x * ∑ k, ↑(g k) (x + m) ^ 2
  simp [i0,hp.le] at K
  --> K : … * I0 a 0 + I0 a 0 * … ≤ π / 2 * (π / 2 * (I0 a 0 / (2 * a) * …)) + 2 * ((∫ (x : Space), g3 a 0 0 0 x * ↑f (x + m)) * ∫ (x : Space), g3 a 0 0 0 x * ↑f (x + m))
  have : 0<I0 a 0 := by unfold I0; /-> ⊢ 0 < π * √π * rexp (0 / (4 * a)) / (a * √a) -/ positivity
  generalize (∫ x,g3 a 0 0 0 x*f (x+m)^2)=A at *
  --> A : ℝ;  K : A * I0 a 0 + I0 a 0 * A ≤ …
  --> ⊢ A ≤ (∫ (x : Space), g3 a 0 0 0 x * ↑f (x + m)) ^ 2 / I0 a 0 + π ^ 2 / (16 * a) * ∫ (x : Space), g3 a 0 0 0 x * ∑ k, ↑(g k) (x + m) ^ 2
  generalize (∫ x,g3 a 0 0 0 x*f (x+m))=B at *
  --> B : ℝ;  K : A * I0 a 0 + I0 a 0 * A ≤ … + 2 * (B * B)
  --> ⊢ A ≤ B ^ 2 / I0 a 0 + π ^ 2 / (16 * a) * ∫ (x : Space), g3 a 0 0 0 x * ∑ k, ↑(g k) (x + m) ^ 2
  generalize (∫ x,g3 a 0 0 0 x*∑ k,g k (x+m)^2)=C at *
  --> C : ℝ;  e1 : ∫ (z : Space × Space), R z = I0 a 0 / (2 * a) * C
  --> K : A * I0 a 0 + I0 a 0 * A ≤ π / 2 * (π / 2 * (I0 a 0 / (2 * a) * C)) + 2 * (B * B)
  --> ⊢ A ≤ B ^ 2 / I0 a 0 + π ^ 2 / (16 * a) * C
  field_simp at K ⊢; /-> K : A * I0 a 0 * (1 + 1) * 2 ^ 3 * a ≤ I0 a 0 * π ^ 2 * C + 2 ^ 4 * a * B ^ 2  ⊢ A * I0 a 0 * a * 16 ≤ a * B ^ 2 * 16 + I0 a 0 * π ^ 2 * C -/ linarith
lemma poin {a : ℝ} (p : 0<a) (b c d) (f : H1) (g : Fin 3 → H1) (H : Has f g) :
 (∫ x,g3 a b c d x*f x^2)≤(∫ x,g3 a b c d x*f x)^2/I0 a (b^2+c^2+d^2)+π^2/(16*a)*∫ x,g3 a b c d x*∑ k,g k x^2 := by
  let m : Space := !₂[b/(2*a),c/(2*a),d/(2*a)]
  obtain ⟨E,q,e⟩ : ∃ E,0<E ∧ E=exp ((b^2+c^2+d^2)/(4*a)) := ⟨_,exp_pos _,rfl⟩
  have T (u : Space → ℝ) : ∫ x,g3 a b c d x*u x=E*∫ x,g3 a 0 0 0 x*u (x+m) := by
    rw [←integral_add_right_eq_self _ m,←integral_const_mul]; congr 1; ext x
    --> x : Space  ⊢ g3 a b c d (x + m) * u (x + m) = E * (g3 a 0 0 0 x * u (x + m))
    rw [←mul_assoc]; congr 1; simp only [e,g3,g1,←exp_add]; congr 1; simp [co_e,m]; field_simp; /-> ⊢ ((x.ofLp 0 * 2 * a + b) * (b * 2 - (x.ofLp 0 * 2 * a + b)) + (2 * a * x.ofLp 1 + c) * (2 * c - (2 * a * x.ofLp 1 + c)) + (2 * a * x.ofLp 2 + d) * (2 * d - (2 * a * x.ofLp 2 + d))) * 4 = 2 ^ 2 * (b ^ 2 + c ^ 2 + d ^ 2 + a ^ 2 * 4 * (-x.ofLp 0 ^ 2 + -x.ofLp 1 ^ 2 + -x.ofLp 2 ^ 2)) -/ ring
  have : I0 a (b^2+c^2+d^2)=E*I0 a 0 := by simp [I0,e]; /-> ⊢ π * √π * rexp ((b ^ 2 + c ^ 2 + d ^ 2) / (4 * a)) / (a * √a) = rexp ((b ^ 2 + c ^ 2 + d ^ 2) / (4 * a)) * (π * √π / (a * √a)) -/ ring
  rw [T,T,T,this]
  --> ⊢ E * ∫ (x : Space), g3 a 0 0 0 x * ↑f (x + m) ^ 2 ≤ (E * ∫ (x : Space), g3 a 0 0 0 x * ↑f (x + m)) ^ 2 / (E * I0 a 0) + π ^ 2 / (16 * a) * (E * ∫ (x : Space), g3 a 0 0 0 x * ∑ k, ↑(g k) (x + m) ^ 2)
  refine (mul_le_mul_of_nonneg_left (poin0 p f g H m) q.le).trans_eq ?_
  --> ⊢ E * ((∫ (x : Space), g3 a 0 0 0 x * ↑f (x + m)) ^ 2 / I0 a 0 + π ^ 2 / (16 * a) * …) = (E * ∫ (x : Space), g3 a 0 0 0 x * ↑f (x + m)) ^ 2 / (E * I0 a 0) + π ^ 2 / (16 * a) * (E * ∫ (x : Space), g3 a 0 0 0 x * ∑ k, ↑(g k) (x + m) ^ 2)
  field_simp
end

noncomputable section
open MeasureTheory Finset Real Numerics
open scoped RealInnerProductSpace
attribute [-simp] inner_self_eq_norm_sq_to_K
lemma imI (m a b) : Im m a b=im m a b := by simp only [Im,I0,im,cm]; /-> ⊢ ↑m.factorial / a ^ m * (π * √π * rexp (b ^ 2 / (4 * a)) / (a * √a)) = ↑m.factorial * (π * √π) * rexp (b * b / (4 * a)) / (a ^ (m + 1) * √a) -/ ring_nf
lemma i0I (a b) : I0 a b=i0 a b := by simp [I0,i0,cm]
lemma kfI (m a b s) : kf m a b s=nk m a b s := rfl
lemma lfI (m a b s) : lf m a b s=nl m a b s := rfl
@[simp] lemma hm0 : hm 0=0 := rfl
lemma hmE (h) : (h+1)/2=hm h := rfl
lemma z7 : 0<7 := by decide
def AG (h a b) := PG h a 0 0 b
def AL (h a b) := LG h a 0 0 b
lemma AG_ap {a} (p : 0<a) (h b x) : AG h a b x=Ph h x*gz a b x := PG_ap p ..
lemma AA {a A h k} (p : 0<a) (P : 0<A) (hh : h<7) (hk : k<7) (b B) : ⟪AG h a b,AG k A B⟫=if h=k then im (hm h) (a+A) (b+B) else 0 := by
  rw [←imI]; /-> ⊢ ⟪AG h a b, AG k A B⟫ = if h = k then Im (hm h) (a + A) (b + B) else 0 -/ exact PP p P hh hk b B
lemma AK {a A h k} (p : 0<a) (P : 0<A) (hh : h<7) (hk : k<7) (b B) : ⟪AL k A B,AG h a b⟫=if k=h then ik (hm k) a b A B else 0 := by
  rw [real_inner_comm,AG,AL,PL p P hh hk]; by_cases e : k=h
  --> e : k = h
  --> ⊢ (if h = k then kf (hm h) a A ((b / a - B / A) ^ 2) * Im (hm h) (a + A) (b + B) else 0) = …
  · simp [e,ik,imI,kfI]
  --> e : ¬k = h
  --> ⊢ (if h = k then kf (hm h) a A ((b / a - B / A) ^ 2) * Im (hm h) (a + A) (b + B) else 0) = …
  · simp [e,Ne.symm e]
lemma mlc (f g) : ml f g=ml g f := by ext x; /-> x : Space  ⊢ ↑((ml f) g) x = ↑((ml g) f) x -/ simp [mul_comm]
lemma mlA {a A} (p : 0<a) (P : 0<A) (h b B) : ml (AG 0 a b) (AG h A B)=AG h (a+A) (b+B) := by
  ext x; simp only [ml_ap,AG_ap p,AG_ap P,AG_ap (add_pos p P),Ph0,gz_add]; /-> x : Space  ⊢ 1 * gz a b x * (Ph h x * gz A B x) = Ph h x * (gz a b x * gz A B x) -/ ring
lemma mlC {a : ℕ → ℝ} {A} (p : ∀ j,0<a j) (P : 0<A) (n c h B) (b : ℕ → ℝ) : ml (cb n c fun j => AG 0 (a j) (b j)) (AG h A B)=cb n c fun j => AG h (a j+A) (b j+B) := by
  rw [mlc,cb_map]; congr 1; funext j; /-> j : ℕ  ⊢ (ml (AG h A B)) (AG 0 (a j) (b j)) = AG h (a j + A) (b j + B) -/ rw [mlc,mlA (p j) P]
lemma mlS {a : ℕ → ℝ} {A C h k} (p : ∀ j,0<a j) (P : 0<A) (Q : 0<C) (hh : h<7) (hk : k<7) (n c B D) (b : ℕ → ℝ) :
    ⟪ml (cb n c fun j => AG 0 (a j) (b j)) (AG h A B),ml (cb n c fun j => AG 0 (a j) (b j)) (AG k C D)⟫=if h=k then ∑ j ∈ range (n),∑ l ∈ range (j+1),tw j l*c j*c l*im (hm h) (a j+a l+(A+C)) (b j+b l+(B+D)) else 0 := by
  simp only [mlC p P,mlC p Q,_root_.gram,AA (add_pos (p _) P) (add_pos (p _) Q) hh hk]
  --> ⊢ ∑ x ∈ range n, c x * ∑ x_1 ∈ range n, (if h = k then im (hm h) (a x + A + (a x_1 + C)) (b x + B + (b x_1 + D)) else 0) * c x_1 = …
  split_ifs
  --> h✝ : h = k  ⊢ ∑ x ∈ range n, c x * ∑ x_1 ∈ range n, … * c x_1 = …
  · simp only [mul_assoc]; rw [←half _ _ (by intros; ring_nf)]; simp only [mul_sum]
    --> ⊢ ∑ x ∈ range n, ∑ i ∈ range n, c x * (im (hm h) (a x + A + (a i + C)) (b x + B + (b i + D)) * c i) = ∑ i ∈ range n, ∑ j ∈ range n, c i * (c j * im (hm h) (a i + a j + (A + C)) (b i + b j + (B + D)))
    exact sc fun _ _ => sc fun _ _ => by ring_nf
  --> h✝ : ¬h = k  ⊢ ∑ x ∈ range n, c x * ∑ x ∈ range n, 0 * c x = 0
  · simp
lemma xap (m i) : 0<xa m i := psp _
lemma vep (i) : 0<ve i := psp _
def XW (h i) := xc (hm h) i • WG h (xa (hm h) i) 0 0 (xB (hm h) i)
def XX (h i) := xc (hm h) i • AG h (xa (hm h) i) (xB (hm h) i)
def LX (h i) := xc (hm h) i • AL h (xa (hm h) i) (xB (hm h) i)
def GX (h i) := gr (XW h i)
def VV := cb (sz 2) vc fun k => AG 0 (ve k) (vB k)
def VX (h i) := ml VV (XX h i)
lemma XW_va {h} (k : h<7) (i) : va (XW h i)=XX h i := by simp [XW,XX,AG,WG_va (xap _ _) k]
lemma XW_gr {h} (k : h<7) (i f) : ⟪GX h i,gr f⟫=⟪LX h i,va f⟫ := by
  unfold GX XW LX AL; ilin; rw [WG_gr (xap _ _) k]; /-> ⊢ h = 0 ∨ 0 = 0 ∧ 0 = 0 -/ simp
lemma XA {h k a} (hh : h<7) (hk : k<7) (p : 0<a) (i b) : ⟪XX h i,AG k a b⟫=if h=k then xo (hm h) i a b else 0 := by
  unfold XX; ilin; /-> ⊢ xc (hm h) i * ⟪AG h (xa (hm h) i) (xB (hm h) i), AG k a b⟫ = if h = k then xo (hm h) i a b else 0 -/ simp [AA (xap _ _) p hh hk,xo]
lemma LA {h k a} (hh : h<7) (hk : k<7) (p : 0<a) (i b) : ⟪LX h i,AG k a b⟫=if h=k then xk (hm h) i a b else 0 := by
  unfold LX; ilin; /-> ⊢ xc (hm h) i * ⟪AL h (xa (hm h) i) (xB (hm h) i), AG k a b⟫ = if h = k then xk (hm h) i a b else 0 -/ simp [AK p (xap _ _) hk hh,xk]
lemma XS {h k} (hh : h<7) (hk : k<7) (i j) : ⟪XX h i,XX k j⟫=if h=k then mS (hm h) i j else 0 := by
  rw [XX.eq_1 k j]; ilin; rw [XA hh hk (xap _ _)]; /-> ⊢ (xc (hm k) j * if h = k then xo (hm h) i (xa (hm k) j) (xB (hm k) j) else 0) = if h = k then mS (hm h) i j else 0 -/ split_ifs with e <;> simp [e,mS]
lemma gS : Gr nx XX XX mS := fun h a k b i _ j _ => XS a b i j
lemma gK : Gr nx LX XX mK := fun h a k b i _ j _ => by
  --> ⊢ ⟪LX h i, XX k j⟫ = if h = k then mK (hm h) i j else 0
  rw [XX]; ilin; rw [LA a b (xap _ _)]; /-> ⊢ (xc (hm k) j * if h = k then xk (hm h) i (xa (hm k) j) (xB (hm k) j) else 0) = if h = k then mK (hm h) i j else 0 -/ split_ifs with e <;> simp [e,mK]
lemma gD : Gr nx GX GX mK := fun h a k b i c j d => by rw [GX.eq_1 k j,XW_gr a,XW_va b,gK h a k b i c j d]
lemma gLL : Gr nx LX LX mL := fun h a k b i _ j _ => by
  --> ⊢ ⟪LX h i, LX k j⟫ = if h = k then mL (hm h) i j else 0
  unfold LX AL; ilin; rw [LL (xap _ _) (xap _ _) a b]; split_ifs with e <;> simp [e,mL,mS,xo,imI,lfI]; /-> e : h = k  ⊢ xc (hm k) j * (xc (hm k) i * (nl (hm k) (xa (hm k) i) (xa (hm k) j) ((xB (hm k) i / xa (hm k) i - xB (hm k) j / xa (hm k) j) ^ 2) * im (hm k) (xa (hm k) i + xa (hm k) j) (xB (hm k) i + xB (hm k) j))) = nl (hm k) (xa (hm k) i) (xa (hm k) j) ((xB (hm k) i / xa (hm k) i - xB (hm k) j / xa (hm k) j) ^ 2) * (xc (hm k) j * (xc (hm k) i * im (hm k) (xa (hm k) i + xa (hm k) j) (xB (hm k) i + xB (hm k) j))) -/ ring
lemma VXe (h i) : VX h i=xc (hm h) i • cb (sz 2) vc fun k => AG h (ve k+xa (hm h) i) (vB k+xB (hm h) i) := by
  rw [VX,XX,map_smul,VV,mlC vep (xap _ _)]
lemma gVV : Gr nx XX VX fun m i j => mV i j m := fun h a k b i c j d => by
  --> ⊢ ⟪XX h i, VX k j⟫ = if h = k then (fun m i j => mV i j m) (hm h) i j else 0
  rw [VXe]; ilin; simp only [cbr,XA a b (add_pos (vep _) (xap _ _))]; split_ifs with e
  --> e : h = k
  --> ⊢ xc (hm k) j * ∑ x ∈ range (sz 2), vc x * xo (hm h) i (ve x + xa (hm k) j) (vB x + xB (hm k) j) = mV i j (hm h)
  · subst e; /-> b : h < 7;  d : j < nx (hm h)  ⊢ xc (hm h) j * ∑ x ∈ range (sz 2), vc x * xo (hm h) i (ve x + xa (hm h) j) (vB x + xB (hm h) j) = mV i j (hm h) -/ simp [mV,c,d]
  --> e : ¬h = k  ⊢ xc (hm k) j * ∑ x ∈ range (sz 2), vc x * 0 = 0
  · simp
lemma gW : Gr nx LX VX fun m i j => mW i j m := fun h a k b i c j d => by
  --> ⊢ ⟪LX h i, VX k j⟫ = if h = k then (fun m i j => mW i j m) (hm h) i j else 0
  rw [VXe]; ilin; simp only [cbr,LA a b (add_pos (vep _) (xap _ _))]; split_ifs with e
  --> e : h = k
  --> ⊢ xc (hm k) j * ∑ x ∈ range (sz 2), vc x * xk (hm h) i (ve x + xa (hm k) j) (vB x + xB (hm k) j) = mW i j (hm h)
  · subst e; /-> b : h < 7;  d : j < nx (hm h)  ⊢ xc (hm h) j * ∑ x ∈ range (sz 2), vc x * xk (hm h) i (ve x + xa (hm h) j) (vB x + xB (hm h) j) = mW i j (hm h) -/ simp [mW,c,d]
  --> e : ¬h = k  ⊢ xc (hm k) j * ∑ x ∈ range (sz 2), vc x * 0 = 0
  · simp
lemma imf (m a b) : ipf m a*exp (b^2*ia a)=im m a b := by unfold ipf ia im; /-> ⊢ cm m / (a ^ (m + 1) * √a) * rexp (b ^ 2 * (1 / (4 * a))) = cm m * rexp (b * b / (4 * a)) / (a ^ (m + 1) * √a) -/ ring_nf
lemma vHe (t m a b) : vH t m a b=vv m a b := by
  unfold vH; split_ifs with h; swap; /-> h : ¬(aM t = m ∧ aP t + aQ t = a)  ⊢ vv m a b = vv m a b -/ rfl
  --> h : aM t = m ∧ aP t + aQ t = a  ⊢ vF t b = vv m a b
  obtain ⟨rfl,rfl⟩ := h
  --> ⊢ vF t b = vv (aM t) (aP t + aQ t) b
  simp only [vF,vv]; refine sum_congr rfl fun k _ => sum_congr rfl fun l h => ?_
  --> k : ℕ;  x✝ : k ∈ range (sz 2);  l : ℕ;  h : l ∈ range (k + 1)
  --> ⊢ vG t k l * rexp ((2 * b * vB k + b * b / 2) * vI t (vK k) (vK l)) * rexp ((2 * b * vB l + b * b / 2) * vI t (vK l) (vK k)) = v2 k l * im (aM t) (ve k + ve l + (aP t + aQ t)) (vB k + vB l + b)
  have e (k l) : vI t (vK k) (vK l)=ia (ve k+ve l+(aP t+aQ t)) := rfl
  rw [vG,if_pos (mem_range.1 h),e,e,add_comm (ve l),←imf,←imf]
  --> ⊢ v2 k l * (ipf (aM t) (ve k + ve l + (aP t + aQ t)) * rexp ((vB k + vB l) ^ 2 * ia (ve k + ve l + (aP t + aQ t)))) * rexp ((2 * b * vB k + b * b / 2) * ia (ve k + ve l + (aP t + aQ t))) * rexp ((2 * b * vB l + b * b / 2) * ia (ve k + ve l + (aP t + aQ t))) = v2 k l * (ipf (aM t) (ve k + ve l + (aP t + aQ t)) * rexp ((vB k + vB l + b) ^ 2 * ia (ve k + ve l + (aP t + aQ t))))
  simp only [mul_assoc,←exp_add]; congr 3; /-> ⊢ (vB k + vB l) ^ 2 * ia (ve k + ve l + (aP t + aQ t)) + (2 * (b * vB k) + b * b / 2) * ia (ve k + ve l + (aP t + aQ t)) + (2 * (b * vB l) + b * b / 2) * ia (ve k + ve l + (aP t + aQ t)) = (vB k + vB l + b) ^ 2 * ia (ve k + ve l + (aP t + aQ t)) -/ ring
lemma oofe (m i a b) : oof m i a b=oo m i a b := by
  simp only [oof]; split_ifs with h; swap; /-> h : ¬ook i = 1  ⊢ oo m i a b = oo m i a b -/ rfl
  --> h : ook i = 1
  --> ⊢ ∑ x ∈ range 28, ∑ x_1 ∈ range (x + 1), o2 i x x_1 * (ipf m (hP 4 i (hK 4 i x x_1) + hQ 4 i (hK 4 i x x_1) + a) * rexp ((o2b i x x_1 + b) ^ 2 * ia (hP 4 i (hK 4 i x x_1) + hQ 4 i (hK 4 i x x_1) + a))) = oo m i a b
  unfold ook at h; split_ifs at h with H
  --> H : ∀ j < 28, ∀ l < j + 1, hP 4 i (hK 4 i j l) + hQ 4 i (hK 4 i j l) = o2a i j l;  h : 1 = 1
  unfold oo; refine sum_congr rfl fun k p => sum_congr rfl fun l q => ?_
  --> k : ℕ;  p : k ∈ range 28;  l : ℕ;  q : l ∈ range (k + 1)
  --> ⊢ o2 i k l * (ipf m (hP 4 i (hK 4 i k l) + hQ 4 i (hK 4 i k l) + a) * rexp ((o2b i k l + b) ^ 2 * ia (hP 4 i (hK 4 i k l) + hQ 4 i (hK 4 i k l) + a))) = o2 i k l * im m (o2a i k l + a) (o2b i k l + b)
  rw [H k (by simpa using p) l (by simpa using q),imf]
lemma rtfe (q p m i) : rtf q p m i=∑ j ∈ range (gM m i),rc m i p j*∑ l ∈ range (gM m i),im (m+m) (ra m i p j+ra m i q l) (rb m i p j+rb m i q l)*rc m i q l := by
  simp only [rtf]; split_ifs with h; swap; /-> h : ¬rok m i = 1  ⊢ … = ∑ j ∈ range (gM m i), rc m i p j * ∑ l ∈ range (gM m i), im (m + m) (ra m i p j + ra m i q l) (rb m i p j + rb m i q l) * rc m i q l -/ rfl
  --> h : rok m i = 1  ⊢ (long)
  unfold rok at h; split_ifs at h with H
  --> H : ∀ j < gM m i, ∀ l < gM m i, hP m i (hK m i j l) + hQ m i (hK m i j l) = xa m (gi m i j) + xa m (gi m i l)
  --> h : 1 = 1  ⊢ (long)
  refine sum_congr rfl fun k p => congrArg _ (sum_congr rfl fun l q => ?_)
  --> k : ℕ;  p : k ∈ range (gM m i);  l : ℕ;  q : l ∈ range (gM m i)  ⊢ (long)
  rw [H k (by simpa using p) l (by simpa using q),H l (by simpa using q) k (by simpa using p),imf,imf]
  --> ⊢ (if l ≤ k then im (m + m) (xa m (gi m i k) + xa m (gi m i l) + (fa m i p✝ + fa m i q✝)) (rb m i p✝ k + rb m i q✝ l) else if k ≤ l then im (m + m) (xa m (gi m i l) + xa m (gi m i k) + (fa m i p✝ + fa m i q✝)) (rb m i p✝ l + rb m i q✝ k) else 0.0) * rc m i q✝ l = im (m + m) (ra m i p✝ k + ra m i q✝ l) (rb m i p✝ k + rb m i q✝ l) * rc m i q✝ l
  congr 1; unfold ra rb; split_ifs
  --> h✝ : l ≤ k
  --> ⊢ im (m + m) … (fb m i p✝ + xB m (gi m i k) + (fb m i q✝ + xB m (gi m i l))) = im (m + m) (fa m i p✝ + xa m (gi m i k) + (fa m i q✝ + xa m (gi m i l))) (fb m i p✝ + xB m (gi m i k) + (fb m i q✝ + xB m (gi m i l)))
  · congr 1; /-> ⊢ xa m (gi m i k) + xa m (gi m i l) + (fa m i p✝ + fa m i q✝) = fa m i p✝ + xa m (gi m i k) + (fa m i q✝ + xa m (gi m i l)) -/ ring
  --> h✝¹ : ¬l ≤ k;  h✝ : k ≤ l
  --> ⊢ im (m + m) … (fb m i p✝ + xB m (gi m i l) + (fb m i q✝ + xB m (gi m i k))) = im (m + m) (fa m i p✝ + xa m (gi m i k) + (fa m i q✝ + xa m (gi m i l))) (fb m i p✝ + xB m (gi m i k) + (fb m i q✝ + xB m (gi m i l)))
  · congr 1 <;> ring
  --> h✝¹ : ¬l ≤ k;  h✝ : ¬k ≤ l
  --> ⊢ 0.0 = im (m + m) (fa m i p✝ + xa m (gi m i k) + (fa m i q✝ + xa m (gi m i l))) (fb m i p✝ + xB m (gi m i k) + (fb m i q✝ + xB m (gi m i l)))
  · omega
lemma qfse (i k j l) : cm 0*qC i k*(qfs i k j l*qC j l)=qc i k*((pv 3*nk 0 (qa i k) (qa j l) (qd i j)+pv 4*nl 0 (qa i k) (qa j l) (qd i j))*qo i k j l*qc j l) := by
  have a : 0<qa i k := psp _
  have b : 0<qa j l := psp _
  have e : exp (-0.25*(qa i k*qa j l/(qa i k+qa j l)*qd i j))=qn i k*qn j l*exp (((qb i k 0+qb j l 0)^2+(qb i k 1+qb j l 1)^2+(qb i k 2+qb j l 2)^2)/(4*(qa i k+qa j l))) := by
    simp only [qn,qb,qd,←exp_add]; congr 1; field_simp; /-> ⊢ -(0.25 * qa i k * qa j l * 2 ^ 2 * ((qX i 0 - qX j 0) ^ 2 + (qX i 1 - qX j 1) ^ 2 + (qX i 2 - qX j 2) ^ 2) * 4) = (qa i k + qa j l) * (-(qa i k * (qX i 0 ^ 2 + qX i 1 ^ 2 + qX i 2 ^ 2)) + -(qa j l * (qX j 0 ^ 2 + qX j 1 ^ 2 + qX j 2 ^ 2))) * 4 + 2 ^ 2 * ((qa i k * qX i 0 + qa j l * qX j 0) ^ 2 + (qa i k * qX i 1 + qa j l * qX j 1) ^ 2 + (qa i k * qX i 2 + qa j l * qX j 2) ^ 2) -/ ring
  simp only [qfs,e,qc,qo,i0,nk,nl]; push_cast; ring
lemma imsy {p q t : ℝ} (P : 0<p) (Q : 0<q) (T : 0<t) (b d) : im 0 (q+t) d*im 0 (p+q*(t/(q+t))) (b+d*(t/(q+t)))=cm 0^2*exp ((p*d^2+q*b^2+t*(b+d)^2)/(4*(p*q+t*(p+q))))/((p*q+t*(p+q))*√(p*q+t*(p+q))) := by
  have e : (p*d^2+q*b^2+t*(b+d)^2)/(4*(p*q+t*(p+q)))=d*d/(4*(q+t))+(b+d*(t/(q+t)))*(b+d*(t/(q+t)))/(4*(p+q*(t/(q+t)))) := by field_simp; /-> ⊢ … * (q + t) * (p * (q + t) + q * t) = (p * q + t * (p + q)) * (d ^ 2 * (p * (q + t) + q * t) + (b * (q + t) + d * t) ^ 2) -/ ring
  have f : p*q+t*(p+q)=(q+t)*(p+q*(t/(q+t))) := by field_simp; /-> ⊢ p * q + t * (p + q) = p * (q + t) + q * t -/ ring
  rw [e,f,Real.sqrt_mul (by positivity),exp_add]; simp only [im,zero_add,pow_one]; rw [div_mul_div_comm]; congr 1 <;> ring
lemma stfe (k y n) : stf k y n=∑ j ∈ range (kn 1),kw 1 j*se y k n j := by
  unfold stf; split_ifs with h g
  --> h : y = 0;  g : k ≤ n  ⊢ sty k n = ∑ j ∈ range (kn 1), kw 1 j * se y k n j
  · rw [sty,if_pos g,h]
  --> h : y = 0;  g : ¬k ≤ n  ⊢ sty n k = ∑ j ∈ range (kn 1), kw 1 j * se y k n j
  · rw [sty,if_pos (by omega),h]; refine sum_congr rfl fun j _ => congrArg _ ?_
    --> j : ℕ;  x✝ : j ∈ range (kn 1)  ⊢ se 0 n k j = se 0 k n j
    have p (k) : 0<sa 0 k := add_pos (psp _) (psp _)
    have t : 0<ka 1 j := psp _
    simp only [se,show k1 0=0 from rfl,show k2 0=0 from rfl,sf,if_true,sm,sl,mul_assoc,imsy (p _) (p _) t]
    have d (p q t : ℝ) : p*q+t*(p+q)=q*p+t*(q+p) := by ring
    have m (p q t b d : ℝ) : p*d^2+q*b^2+t*(b+d)^2=q*b^2+p*d^2+t*(d+b)^2 := by ring
    rw [d,m]
  --> h : ¬y = 0  ⊢ ∑ j ∈ range (kn 1), kw 1 j * se y k n j = ∑ j ∈ range (kn 1), kw 1 j * se y k n j
  · rfl
lemma gU : Gr nx VX VX mU := fun h a k b i c j d => by
  --> ⊢ ⟪VX h i, VX k j⟫ = if h = k then mU (hm h) i j else 0
  unfold VX XX VV; ilin; rw [mlS vep (xap _ _) (xap _ _) a b]; split_ifs with e
  --> e : h = k
  --> ⊢ xc (hm k) j * (xc (hm h) i * ∑ j_1 ∈ range (sz 2), ∑ l ∈ range (j_1 + 1), tw j_1 l * vc j_1 * vc l * im (hm h) (ve j_1 + ve l + (xa (hm h) i + xa (hm k) j)) (vB j_1 + vB l + (xB (hm h) i + xB (hm k) j))) = mU (hm h) i j
  · subst e; unfold mU; split_ifs with l
    --> b : h < 7;  d : j < nx (hm h);  l : j ≤ i
    --> ⊢ xc (hm h) j * (xc (hm h) i * ∑ j_1 ∈ range (sz 2), ∑ l ∈ range (j_1 + 1), tw j_1 l * vc j_1 * vc l * im (hm h) (ve j_1 + ve l + (xa (hm h) i + xa (hm h) j)) (vB j_1 + vB l + (xB (hm h) i + xB (hm h) j))) = mU0 j i (hm h)
    · simp only [mU0,vHe,c,l,and_self,if_true,vv,v2]; /-> ⊢ … = xc (hm h) i * xc (hm h) j * ∑ j_1 ∈ range (sz 2), ∑ l ∈ range (j_1 + 1), tw j_1 l * vc j_1 * vc l * im (hm h) (ve j_1 + ve l + (xa (hm h) i + xa (hm h) j)) (vB j_1 + vB l + (xB (hm h) i + xB (hm h) j)) -/ ring
    --> b : h < 7;  d : j < nx (hm h);  l : ¬j ≤ i
    --> ⊢ xc (hm h) j * (xc (hm h) i * ∑ j_1 ∈ range (sz 2), ∑ l ∈ range (j_1 + 1), tw j_1 l * vc j_1 * vc l * im (hm h) (ve j_1 + ve l + (xa (hm h) i + xa (hm h) j)) (vB j_1 + vB l + (xB (hm h) i + xB (hm h) j))) = mU0 i j (hm h)
    · simp only [mU0,vHe,d,(not_le.1 l).le,and_self,if_true,vv,v2,add_comm (xa (hm h) j),add_comm (xB (hm h) j)]; /-> ⊢ … = xc (hm h) j * xc (hm h) i * ∑ k ∈ range (sz 2), ∑ l ∈ range (k + 1), tw k l * vc k * vc l * im (hm h) (ve k + ve l + (xa (hm h) i + xa (hm h) j)) (vB k + vB l + (xB (hm h) i + xB (hm h) j)) -/ ring
  --> e : ¬h = k  ⊢ xc (hm k) j * (xc (hm h) i * 0) = 0
  · simp
lemma CB_map {E G : Type} [NormedAddCommGroup E] [InnerProductSpace ℝ E] [NormedAddCommGroup G] [InnerProductSpace ℝ G] (L : E →ₗ[ℝ] G) (n x v) : L (CB n x v)=CB n x fun h i => L (v h i) := by simp only [CB,map_sum,cb_map]
def Lf (n : ℕ) (w g : ℕ → ℝ) := ∑ a ∈ range (n),w a*g a
section
variable (n : ℕ) (w f g : ℕ → ℝ) (c : ℝ)
lemma Lf1 : Lf n w (fun a => f a+g a)=Lf n w f+Lf n w g := by simp [Lf,mul_add,sum_add_distrib]
lemma Lf2 : Lf n w (fun a => f a-g a)=Lf n w f-Lf n w g := by simp [Lf,mul_sub]
lemma Lf3 : Lf n w (fun a => c*g a)=c*Lf n w g := by simp [Lf,mul_sum,mul_left_comm]
lemma Lf4 : Lf n w (fun a => g a*c)=Lf n w g*c := by simp [Lf,sum_mul,mul_assoc]
lemma Lf5 (m) (f : ℕ → ℕ → ℝ) : Lf n w (fun a => ∑ i ∈ range (m),f a i)=∑ i ∈ range (m),Lf n w fun a => f a i := by simp only [Lf,mul_sum]; /-> ⊢ ∑ x ∈ range n, ∑ i ∈ range m, w x * f x i = ∑ i ∈ range m, ∑ x ∈ range n, w x * f x i -/ exact sum_comm
lemma Lfd {i} (h : i<n) : Lf n w (dl i)=w i := by simp [Lf,dl,h]
lemma Lfc (h : ∀ a<n,f a=g a) : Lf n w f=Lf n w g := sc fun a b => by rw [h a b]
lemma Lfp {M} (h : psd n M) : 0≤Lf n w fun a => Lf n w fun b => M a b := by
  refine (h w).trans_eq ?_; simp only [Lf,mul_sum]; /-> ⊢ ∑ i ∈ range n, ∑ j ∈ range n, w i * M i j * w j = ∑ x ∈ range n, ∑ i ∈ range n, w x * (w i * M x i) -/ exact sc fun _ _ => sc fun _ _ => by ring
lemma Lfg {E : Type} [NormedAddCommGroup E] [InnerProductSpace ℝ E] (v : ℕ → E) : (Lf n w fun a => Lf n w fun b => ⟪v a,v b⟫)=⟪cb n w v,cb n w v⟫ := by rw [cbl]; /-> ⊢ (Lf n w fun a => Lf n w fun b => ⟪v a, v b⟫) = ∑ i ∈ range n, w i * ⟪v i, cb n w v⟫ -/ simp only [cbr,Lf]
end
end

noncomputable section
open MeasureTheory Finset Real Numerics
open scoped RealInnerProductSpace
attribute [-simp] inner_self_eq_norm_sq_to_K
lemma qap (j k) : 0<qa j k := psp _
lemma ppp (j) : 0<pp j := psp _
def QL (j k) := LG 0 (qa j k) (qb j k 0) (qb j k 1) (qb j k 2)
def QP (j k) := PG 0 (qa j k) (qb j k 0) (qb j k 1) (qb j k 2)
def UW (j) := cb (qN j) (qc j) fun k => WG 0 (qa j k) (qb j k 0) (qb j k 1) (qb j k 2)
def UL (j) := cb (qN j) (qc j) (QL j)
def UR (j) := qs j • QP j 0-UL j
def DV (h l) := cb (nx (hm h)) (dC (hm h) l) (GX h)
lemma UW_gr (j f) : ⟪gr f,gr (UW j)⟫=⟪va f,UL j⟫ := by
  rw [real_inner_comm,real_inner_comm (UL j)]; /-> ⊢ ⟪gr (UW j), gr f⟫ = ⟪UL j, va f⟫ -/ simp only [UW,UL,QL,cb_map,cbl,WG_gr (qap _ _) z7 _ _ _ _ (Or.inl rfl)]
lemma UW_va (j) : va (UW j)=cb (qN j) (qc j) (QP j) := by simp only [UW,cb_map,WG_va (qap _ _) z7]; /-> ⊢ (cb (qN j) (qc j) fun i => PG 0 (qa j i) (qb j i 0) (qb j i 1) (qb j i 2)) = cb (qN j) (qc j) (QP j) -/ rfl
lemma qba (j k d) : qb j k d/qa j k=2*qX j d := by have := qap j k; unfold qb; /-> this : 0 < qa j k  ⊢ 2 * qa j k * qX j d / qa j k = 2 * qX j d -/ field_simp
lemma QPL (i k j l) : ⟪QP i k,QL j l⟫=nk 0 (qa i k) (qa j l) (qd i j)*qo i k j l := by
  simp only [QP,QL,PLo (qap _ _) (qap _ _),qba,kfI,i0I,qd,qo]
lemma QLL (i k j l) : ⟪QL i k,QL j l⟫=nl 0 (qa i k) (qa j l) (qd i j)*qo i k j l := by
  simp only [QL,LLo (qap _ _) (qap _ _),qba,lfI,i0I,qd,qo]
lemma QPP (i k j l) : ⟪QP i k,QP j l⟫=qo i k j l := by simp only [QP,PPo (qap _ _) (qap _ _),i0I,qo]
lemma qg_e {j i} (h : j ≤ i) : qg j i=pv 3*⟪gr (UW i),gr (UW j)⟫+pv 4*⟪UR i,UR j⟫ := by
  have a (i j) : qk i j=qs i*⟪QP i 0,UL j⟫ := by simp only [qk,UL,cbr,QPL]
  have b : qg j i=pv 3*⟪gr (UW i),gr (UW j)⟫+pv 4*⟪UL i,UL j⟫+pv 4*(qs i*qs j*qo i 0 j 0-qk i j-qk j i) := by
    rw [qg,if_pos h]; congr 1
    --> ⊢ ∑ k ∈ range (qN i), cm 0 * qC i k * ∑ l ∈ range (qN j), qfs i k j l * qC j l = …
    simp only [UW_gr,UW_va,UL,_root_.gram,QPL,QLL,mul_sum,←sum_add_distrib]; /-> ⊢ ∑ x ∈ range (qN i), ∑ i_1 ∈ range (qN j), cm 0 * qC i x * (qfs i x j i_1 * qC j i_1) = ∑ x ∈ range (qN i), ∑ x_1 ∈ range (qN j), (pv 3 * (qc i x * (nk 0 (qa i x) (qa j x_1) (qd i j) * qo i x j x_1 * qc j x_1)) + pv 4 * (qc i x * (nl 0 (qa i x) (qa j x_1) (qd i j) * qo i x j x_1 * qc j x_1))) -/ exact sc fun _ _ => sc fun _ _ => by rw [qfse]; /-> x✝² : x✝³ < qN i;  x✝ : x✝¹ < qN j  ⊢ qc i x✝³ * ((pv 3 * nk 0 (qa i x✝³) (qa j x✝¹) (qd i j) + pv 4 * nl 0 (qa i x✝³) (qa j x✝¹) (qd i j)) * qo i x✝³ j x✝¹ * qc j x✝¹) = pv 3 * (qc i x✝³ * (nk 0 (qa i x✝³) (qa j x✝¹) (qd i j) * qo i x✝³ j x✝¹ * qc j x✝¹)) + pv 4 * (qc i x✝³ * (nl 0 (qa i x✝³) (qa j x✝¹) (qd i j) * qo i x✝³ j x✝¹ * qc j x✝¹)) -/ ring
  rw [b,a,a,UR,UR]; ilin; rw [QPP,real_inner_comm (UL i) (QP j 0)]; /-> ⊢ pv 3 * ⟪gr (UW i), gr (UW j)⟫ + pv 4 * ⟪UL i, UL j⟫ + pv 4 * (qs i * qs j * qo i 0 j 0 - qs i * ⟪QP i 0, UL j⟫ - qs j * ⟪UL i, QP j 0⟫) = pv 3 * ⟪gr (UW i), gr (UW j)⟫ + pv 4 * (qs j * (qs i * qo i 0 j 0) - qs j * ⟪UL i, QP j 0⟫ - (qs i * ⟪QP i 0, UL j⟫ - ⟪UL i, UL j⟫)) -/ ring
lemma qv_e {h} (k : h<7) (j l) : qv j h l=⟪DV h l,gr (UW j)⟫ := by
  have p (x y) : Ph h !₂[x,y,0]=ph h x y := by
    interval_cases h <;> simp [Ph,hl,pev_cons,pev_nil,ph,co_e] <;> ring
  simp only [qv,DV,cbl,hmE]; refine sc fun i hi => ?_
  --> i : ℕ;  hi : i < nx (hm h)  ⊢ dC (hm h) l i * qx j h i = dC (hm h) l i * ⟪GX h i, gr (UW j)⟫
  simp only [qx,hmE,eq_true hi,if_true,GX,UW_gr,XW_va k,UL,cbr]; /-> ⊢ dC (hm h) l i * ∑ k ∈ range (qN j), qc j k * (xc (hm h) i * qh h (xa (hm h) i) (xB (hm h) i) j k) = dC (hm h) l i * ∑ i_1 ∈ range (qN j), qc j i_1 * ⟪XX h i, QL j i_1⟫ -/ simp only [XX,real_inner_smul_left,AG,QL,PLh (xap _ _) (qap _ _) k,p,qba,qh,hmE,kfI,i0I]
lemma TF0 (x) : TF 0 x=VV x := by simp [TF,tn,tc,ta,tb,VV,cb_ap,AG_ap (vep _),Ph0,gz]
lemma grn (f : W1) : ⟪gr f,gr f⟫=∑ k,⟪gr f k,gr f k⟫ := PiLp.inner_apply _ _
lemma crude0 (F : Facts) (f : W1) : 0≤pa 2*⟪gr f,gr f⟫+⟪ml VV (va f),va f⟫+pa 1*⟪va f,va f⟫+∑ j ∈ range (sz 5),⟪qs j • QP j 0,va f⟫^2 := by
  have q (j x) : g3 (qa j 0) (qb j 0 0) (qb j 0 1) (qb j 0 2) x=QP j 0 x := by simp [QP,PG_ap (qap _ _),Ph0]
  have le (A : H1) (c : ℝ) (u) (h : ∀ x,-c≤A x) : -c*⟪u,u⟫≤⟪A,ml u u⟫ := by
    rw [ip,ip,←integral_const_mul]; /-> ⊢ ∫ (a : Space), -c * (↑u a * ↑u a) ≤ ∫ (x : Space), ↑A x * ↑((ml u) u) x -/ exact imono fun x => mul_le_mul_of_nonneg_right (h x) (mul_self_nonneg _)
  have a := le (VV+cb (sz 5) qu (QP · 0)) (pa 1) (va f) fun x => by
    --> x : Space  ⊢ -pa 1 ≤ ↑(VV + cb (sz 5) qu fun x => QP x 0) x
    have := (tgrid F x).1; rw [TF0] at this; /-> this : -pa 1 ≤ ↑VV x + TF 1 x -/ simpa [TF,tn,tc,ta,tb,q,cb_ap] using this
  --> a : -pa 1 * ⟪va f, va f⟫ ≤ ⟪VV + cb (sz 5) qu fun x => QP x 0, (ml (va f)) (va f)⟫
  have b := sum_le_sum (s:=univ) fun k _ => le (cb (sz 5) (tc 2) (QP · 0)) (pa 2) (gr f k) fun x => by
    --> k : Fin 3;  x✝ : k ∈ univ;  x : Space  ⊢ -pa 2 ≤ ↑(cb (sz 5) (tc 2) fun x => QP x 0) x
    simpa [TF,tn,ta,tb,q,cb_ap] using (tgrid F x).2
  --> b : ∑ i, -pa 2 * ⟪(gr f).ofLp i, (gr f).ofLp i⟫ ≤ ∑ i, ⟪cb (sz 5) (tc 2) fun x => QP x 0, (ml ((gr f).ofLp i)) ((gr f).ofLp i)⟫
  rw [←mul_sum,←grn,←inner_sum,cbl] at b
  --> b : -pa 2 * ⟪gr f, gr f⟫ ≤ ∑ i ∈ range (sz 5), tc 2 i * ⟪QP i 0, ∑ i, (ml ((gr f).ofLp i)) ((gr f).ofLp i)⟫
  rw [inner_add_left,cbl] at a
  --> a : -pa 1 * ⟪va f, va f⟫ ≤ ⟪VV, (ml (va f)) (va f)⟫ + ∑ i ∈ range (sz 5), qu i * ⟪QP i 0, (ml (va f)) (va f)⟫
  have c (j) : qu j*⟪QP j 0,ml (va f) (va f)⟫+tc 2 j*⟪QP j 0,∑ k,ml (gr f k) (gr f k)⟫≤⟪qs j • QP j 0,va f⟫^2 := by
    have u : 0≤qu j := abs_nonneg _
    have := mul_le_mul_of_nonneg_left (poin (qap j 0) (qb j 0 0) (qb j 0 1) (qb j 0 2) _ _ f.has) u
    --> this : qu j * ∫ (x : Space), g3 (qa j 0) (qb j 0 0) (qb j 0 1) (qb j 0 2) x * ↑(va f) x ^ 2 ≤ qu j * ((∫ (x : Space), g3 (qa j 0) (qb j 0 0) (qb j 0 1) (qb j 0 2) x * ↑(va f) x) ^ 2 / I0 (qa j 0) (qb j 0 0 ^ 2 + qb j 0 1 ^ 2 + qb j 0 2 ^ 2) + π ^ 2 / (16 * qa j 0) * ∫ (x : Space), g3 (qa j 0) (qb j 0 0) (qb j 0 1) (qb j 0 2) x * ∑ k, ↑((gr f).ofLp k) x ^ 2)
    rw [real_inner_smul_left,mul_pow,qs,←i0I,sq_sqrt (div_nonneg u (I0_pos (qap _ _) _).le)]
    --> ⊢ … ≤ qu j / I0 (qa j 0) (qb j 0 0 ^ 2 + qb j 0 1 ^ 2 + qb j 0 2 ^ 2) * ⟪QP j 0, va f⟫ ^ 2
    simp only [q] at this
    --> this : qu j * ∫ (x : Space), ↑(QP j 0) x * ↑(va f) x ^ 2 ≤ qu j * ((∫ (x : Space), ↑(QP j 0) x * ↑(va f) x) ^ 2 / … + π ^ 2 / (16 * qa j 0) * ∫ (x : Space), ↑(QP j 0) x * ∑ x_1, ↑((gr f).ofLp x_1) x ^ 2)
    simp only [ip,HH.sum,ml_ap,←sq]; simp [tc]; /-> ⊢ qu j * ∫ (x : Space), ↑(QP j 0) x * ↑(va f) x ^ 2 ≤ … * (∫ (x : Space), ↑(QP j 0) x * ↑(va f) x) ^ 2 + qu j * (π ^ 2 / (16 * qa j 0)) * ∫ (x : Space), ↑(QP j 0) x * ∑ i, ↑((gr f).ofLp i) x ^ 2 -/ linear_combination this
  have d := sum_le_sum (s:=range (sz 5)) fun j _ => c j
  --> d : ∑ i ∈ range (sz 5), (qu i * ⟪QP i 0, (ml (va f)) (va f)⟫ + tc 2 i * ⟪QP i 0, ∑ k, (ml ((gr f).ofLp k)) ((gr f).ofLp k)⟫) ≤ ∑ i ∈ range (sz 5), ⟪qs i • QP i 0, va f⟫ ^ 2
  have e : ⟪ml VV (va f),va f⟫=⟪VV,ml (va f) (va f)⟫ := by simp only [ip,ml_ap,mul_assoc]
  rw [sum_add_distrib] at d; /-> d : ∑ x ∈ range (sz 5), qu x * ⟪QP x 0, (ml (va f)) (va f)⟫ + ∑ x ∈ range (sz 5), tc 2 x * ⟪QP x 0, …⟫ ≤ … -/ linarith
lemma crude (F : Facts) (f : W1) : 0≤(pa 2+pp 3)*⟪gr f,gr f⟫+⟪ml VV (va f),va f⟫+(pa 1+pp 4)*⟪va f,va f⟫+pp 5*∑ h ∈ range (7),∑ l ∈ range (dN (hm h)),⟪DV h l,gr f⟫^2 := by
  have c0 := crude0 F f
  --> c0 : 0 ≤ pa 2 * ⟪gr f, gr f⟫ + ⟪(ml VV) (va f), va f⟫ + pa 1 * ⟪va f, va f⟫ + ∑ j ∈ range (sz 5), ⟪qs j • QP j 0, va f⟫ ^ 2
  obtain ⟨-,-,-,-,-,-,-,-,-,F1,F2,-⟩ := F
  --> F1 : psd (sz 5) fun i j => qm i j
  --> F2 : ∀ m < 4, psd (dN m) fun k l => dl k l - ∑ i ∈ range (nx m), dC m k i * dk l m i
  have g : Gr dN DV DV fun m k l => ∑ i ∈ range (nx m),dC m k i*dk l m i := fun h a k b i _ j _ => by
    --> h : ℕ;  a : h < 7;  k : ℕ;  b : k < 7;  i : ℕ;  x✝¹ : i < dN (hm h);  j : ℕ;  x✝ : j < dN (hm k)
    --> ⊢ ⟪DV h i, DV k j⟫ = if h = k then (fun m k l => ∑ i ∈ range (nx m), dC m k i * dk l m i) (hm h) i j else 0
    rw [DV,DV,_root_.gram,sc fun x hx => by rw [sc fun y hy => by rw [gD h a k b x hx y hy]]]
    --> ⊢ ∑ i_1 ∈ range (nx (hm h)), dC (hm h) i i_1 * ∑ i ∈ range (nx (hm k)), (if h = k then mK (hm h) i_1 i else 0) * dC (hm k) j i = …
    split_ifs with e <;> simp [e,dk]
  obtain ⟨y,hy⟩ : ∃ y : ℕ → ℝ,∀ j,⟪qs j • QP j 0,va f⟫=y j := ⟨_,fun _ => rfl⟩
  simp only [hy] at c0
  --> c0 : 0 ≤ pa 2 * ⟪gr f, gr f⟫ + ⟪(ml VV) (va f), va f⟫ + pa 1 * ⟪va f, va f⟫ + ∑ x ∈ range (sz 5), y x ^ 2
  set U := cb (sz 5) y fun j => gr (UW j) with hU
  have e (i j) : qm i j=dl i j-(pv 3*⟪gr (UW i),gr (UW j)⟫+pv 4*⟪UR i,UR j⟫)+(pv 3-pv 5)*∑ h ∈ range (7),∑ l ∈ range (dN (hm h)),⟪DV h l,gr (UW i)⟫*⟪DV h l,gr (UW j)⟫ := by
    unfold qm; congr 2
    --> ⊢ (if j ≤ i then qg j i else qg i j) = pv 3 * ⟪gr (UW i), gr (UW j)⟫ + pv 4 * ⟪UR i, UR j⟫
    · split_ifs with h; exact qg_e h; /-> h : ¬j ≤ i  ⊢ qg i j = pv 3 * ⟪gr (UW i), gr (UW j)⟫ + pv 4 * ⟪UR i, UR j⟫ -/ rw [qg_e (by omega),real_inner_comm,real_inner_comm (UR i)]
    --> ⊢ ∑ h ∈ range 7, ∑ l ∈ range (dN ((h + 1) / 2)), qv i h l * qv j h l = …
    · exact sc fun h k => by simp only [qv_e k,hmE]
  have p := Lfp _ y F1
  --> p : 0 ≤ Lf (sz 5) y fun a => Lf (sz 5) y fun b => qm a b
  have e2 (w) : (Lf (sz 5) y fun j => ⟪w,gr (UW j)⟫)=⟪w,U⟫ := (cbr ..).symm
  have e3 : (Lf (sz 5) y fun j => Lf (sz 5) y (dl j))=∑ j ∈ range (sz 5),y j^2 := sc fun j h => by simp only [Lfd _ _ h,sq]
  simp only [e,Lf1,Lf2,Lf3,Lf4,Lf5] at p
  --> p : 0 ≤ (Lf (sz 5) y fun a => Lf (sz 5) y (dl a)) - ((pv 3 * Lf (sz 5) y fun a => Lf (sz 5) y fun a_1 => ⟪gr (UW a), gr (UW a_1)⟫) + pv 4 * Lf (sz 5) y fun a => Lf (sz 5) y fun a_1 => ⟪UR a, UR a_1⟫) + (pv 3 - pv 5) * ∑ x ∈ range 7, ∑ x_1 ∈ range (dN (hm x)), (Lf (sz 5) y fun a => ⟪DV x x_1, gr (UW a)⟫) * Lf (sz 5) y fun a => ⟪DV x x_1, gr (UW a)⟫
  rw [Lfg,Lfg,e3,←hU] at p; simp only [e2,←sq,pv] at p
  --> p : 0 ≤ ∑ j ∈ range (sz 5), y j ^ 2 - (1 / pp 3 * ⟪U, U⟫ + 1 / pp 4 * ⟪cb (sz 5) y UR, cb (sz 5) y UR⟫) + (1 / pp 3 - 1 / pp 5) * ∑ x ∈ range 7, ∑ x_1 ∈ range (dN (hm x)), ⟪DV x x_1, U⟫ ^ 2
  have r := mul_le_mul_of_nonneg_left (g.res F2 U) (one_div_pos.2 (ppp 3)).le
  --> r : 1 / pp 3 * ⟪U - CB dN (fun h i => ⟪DV h i, U⟫) DV, U - CB dN (fun h i => ⟪DV h i, U⟫) DV⟫ ≤ 1 / pp 3 * (⟪U, U⟫ - ∑ h ∈ range 7, ∑ i ∈ range (dN (hm h)), ⟪DV h i, U⟫ ^ 2)
  have a := amg (U-CB dN (fun h i => ⟪DV h i,U⟫) DV) (gr f) (ppp 3)
  --> a : 2 * ⟪U - CB dN (fun h i => ⟪DV h i, U⟫) DV, gr f⟫ ≤ 1 / pp 3 * ⟪U - CB dN (fun h i => ⟪DV h i, U⟫) DV, U - CB dN (fun h i => ⟪DV h i, U⟫) DV⟫ + pp 3 * ⟪gr f, gr f⟫
  rw [inner_sub_left _ _ (gr f),CBl] at a
  --> a : 2 * (⟪U, gr f⟫ - ∑ h ∈ range 7, dt (dN (hm h)) (fun i => ⟪DV h i, U⟫) fun i => ⟪DV h i, gr f⟫) ≤ …
  have b := amg (cb (sz 5) y UR) (va f) (ppp 4)
  --> b : 2 * ⟪cb (sz 5) y UR, va f⟫ ≤ 1 / pp 4 * ⟪cb (sz 5) y UR, cb (sz 5) y UR⟫ + pp 4 * ⟪va f, va f⟫
  have c := sum_le_sum (s:=range 7) fun h _ => sum_le_sum (s:=range (dN (hm h))) fun l _ => amg ⟪DV h l,U⟫ ⟪DV h l,gr f⟫ (ppp 5)
  --> c : ∑ i ∈ range 7, ∑ i_1 ∈ range (dN (hm i)), 2 * ⟪⟪DV i i_1, U⟫, ⟪DV i i_1, gr f⟫⟫ ≤ ∑ i ∈ range 7, ∑ i_1 ∈ range (dN (hm i)), (1 / pp 5 * ⟪⟪DV i i_1, U⟫, ⟪DV i i_1, U⟫⟫ + pp 5 * ⟪⟪DV i i_1, gr f⟫, ⟪DV i i_1, gr f⟫⟫)
  have rr (a b : ℝ) : ⟪a,b⟫=a*b := by simp [mul_comm]
  simp only [rr,←sq,sum_add_distrib,←mul_sum,dt] at c a
  --> c : 2 * ∑ i ∈ range 7, ∑ i_1 ∈ range (dN (hm i)), ⟪DV i i_1, U⟫ * ⟪DV i i_1, gr f⟫ ≤ 1 / pp 5 * ∑ i ∈ range 7, ∑ i_1 ∈ range (dN (hm i)), ⟪DV i i_1, U⟫ ^ 2 + pp 5 * ∑ i ∈ range 7, ∑ i_1 ∈ range (dN (hm i)), ⟪DV i i_1, gr f⟫ ^ 2
  --> a : 2 * (⟪U, gr f⟫ - ∑ h ∈ range 7, ∑ x ∈ range (dN (hm h)), ⟪DV h x, U⟫ * ⟪DV h x, gr f⟫) ≤ …
  have d : ⟪U,gr f⟫+⟪cb (sz 5) y UR,va f⟫=∑ j ∈ range (sz 5),y j^2 := by
    rw [cbl,cbl,←sum_add_distrib]; refine sc fun j _ => ?_
    --> j : ℕ;  x✝ : j < sz 5  ⊢ y j * ⟪gr (UW j), gr f⟫ + y j * ⟪UR j, va f⟫ = y j ^ 2
    rw [UR,inner_sub_left,hy,real_inner_comm,UW_gr,real_inner_comm]; /-> ⊢ y j * ⟪UL j, va f⟫ + y j * (y j - ⟪UL j, va f⟫) = y j ^ 2 -/ ring
  linarith
lemma fine1 (F : Facts) {m} (k : m<4) (s d : ℕ → ℝ) : ∃ x p e g : ℕ → ℝ,
    0≤(pa 2+pp 3)*(2*dt (nx m) x d-dt (nx m) x (mv (nx m) (mK m) x))+(pa 1+pp 4)*(2*dt (nx m) x s-dt (nx m) x (mv (nx m) (mS m) x))
    -dt (nx m) x (mv (nx m) (fun i j => mV i j m) x)+pp 6*(2*dt (nx m) p d-dt (nx m) p (mv (nx m) (mK m) p))+2*dt (nx m) e s+2*dt (nx m) g d
    +pv 7*(2*dt (nx m) e (mv (nx m) (fun i j => mV i j m) x)+2*dt (nx m) g (mv (nx m) (fun i j => mW i j m) x)-dt (nx m) x (mv (nx m) (mU m) x)-dt (nx m) e (mv (nx m) (mS m) e)-2*dt (nx m) g (mv (nx m) (mK m) e)-dt (nx m) g (mv (nx m) (mL m) g))
    +dt (nx m) s (mv (nx m) (fun i j => mF i j m) s)-pp 5*∑ l ∈ range (dN m),(∑ i ∈ range (nx m),dC m l i*(d i-mv (nx m) (mK m) x i))^2 := by
  obtain ⟨w,ws,wd⟩ : ∃ w,(∀ i<nx m,Lf (2*nx m) w (dl i)=s i) ∧ ∀ i<nx m,Lf (2*nx m) w (dl (nx m+i))=d i := by
    refine ⟨fun a => if a<nx m then s a else d (a-nx m),?_,?_⟩ <;> intro i h <;> rw [Lfd _ _ (by omega)] <;> simp [h]
  have P := Lfp _ w (F.2.2.2.2.2.2.2.2.2.2.2.1 m k)
  --> P : 0 ≤ Lf (2 * nx m) w fun a => Lf (2 * nx m) w fun b => ∑ y ∈ range 4, ∑ i ∈ range (nx m), zz m y i a * zt b m y i + ∑ i ∈ range (nx m), dl i a * zt b m 4 i - pp 5 * ∑ l ∈ range (dN m), zd a m l * zd b m l
  simp only [Lf1,Lf2,Lf3,Lf4,Lf5] at P
  --> P : 0 ≤ ((∑ x ∈ range 4, ∑ x_1 ∈ range (nx m), Lf (2 * nx m) w (zz m x x_1) * Lf (2 * nx m) w fun a => zt a m x x_1) + ∑ x ∈ range (nx m), Lf (2 * nx m) w (dl x) * Lf (2 * nx m) w fun a => zt a m 4 x) - pp 5 * ∑ x ∈ range (dN m), (Lf (2 * nx m) w fun a => zd a m x) * Lf (2 * nx m) w fun a => zd a m x
  let Z (y i) := Lf (2*nx m) w (zz m y i)
  have t (y i) (h : i<nx m) : Lf (2*nx m) w (fun a => zt a m y i)=Lf (2*nx m) w fun a => if y=0 then z0 m i a else if y=1 then z1 m i a else if y=2 then z2 m i a else if y=3 then z3 m i a else if y=4 then z4 m i a else z5 m i a :=
    Lfc _ _ _ _ fun a b => if_pos ⟨b,h⟩
  refine ⟨Z 0,Z 1,Z 2,Z 3,P.trans_eq ?_⟩
  refine congrArg₂ (·-pp 5*·) ?_ (sc fun l _ => ?_)
  · rw [sum_comm]; simp only [dt,mul_sum,←sum_add_distrib,←sum_sub_distrib]
    refine sc fun i h => ?_
    --> i : ℕ;  h : i < nx m  ⊢ (long)
    have : ∑ j ∈ range (nx m),mF i j m*Lf (2*nx m) w (dl j)=∑ j ∈ range (nx m),mF i j m*s j := sc fun j h => by rw [ws j h]
    simp [sum_range_succ,t _ i h]
    simp only [z0,z1,z2,z3,z4,Lf1,Lf2,Lf3,Lf5,ws i h,wd i h,mv,Z,this]; ring
  --> l : ℕ;  x✝ : l < dN m
  --> ⊢ ((Lf (2 * nx m) w fun a => zd a m l) * Lf (2 * nx m) w fun a => zd a m l) = (∑ i ∈ range (nx m), dC m l i * (d i - mv (nx m) (mK m) (Z 0) i)) ^ 2
  · rw [←sq]; congr 1; simp only [zd,Lf5,Lf3]; refine sc fun i h => ?_
    --> i : ℕ;  h : i < nx m
    --> ⊢ (dC m l i * Lf (2 * nx m) w fun a => zt a m 5 i) = dC m l i * (d i - mv (nx m) (mK m) (Z 0) i)
    simp [t _ i h,z5,Lf2,Lf3,Lf5,wd i h,mv,Z]
lemma fine (F : Facts) (f : W1) : 0≤(pa 2+pp 3+pp 6)*⟪gr f,gr f⟫+⟪ml VV (va f),va f⟫+(pa 1+pp 4+pp 7)*⟪va f,va f⟫+∑ h ∈ range (7),dt (nx (hm h)) (fun i => ⟪XX h i,va f⟫) (mv (nx (hm h)) (fun i j => mF i j (hm h)) fun i => ⟪XX h i,va f⟫) := by
  choose! x p e g H using fun h (k : h<7) => fine1 F (hm_lt k) (fun i => ⟪XX h i,va f⟫) (fun i => ⟪GX h i,gr f⟫)
  --> x p e g : ℕ → ℕ → ℝ
  have P := sum_nonneg fun h k => H h (mem_range.1 k)
  clear H
  obtain ⟨W,wv,wg⟩ : ∃ W : W1,va W=CB nx x XX ∧ gr W=CB nx x GX := by
    refine ⟨∑ h ∈ range (7),cb (nx (hm h)) (x h) (XW h),?_,?_⟩ <;> simp only [map_sum,cb_map]
    --> ⊢ (∑ x_1 ∈ range 7, cb (nx (hm x_1)) (x x_1) fun i => va (XW x_1 i)) = CB nx x XX
    · exact sc fun h k => by simp only [XW_va k]
    --> ⊢ (∑ x_1 ∈ range 7, cb (nx (hm x_1)) (x x_1) fun i => gr (XW x_1 i)) = CB nx x GX
    · rfl
  have C := crude F (f-W)
  --> C : 0 ≤ (pa 2 + pp 3) * ⟪gr (f - W), gr (f - W)⟫ + ⟪(ml VV) (va (f - W)), va (f - W)⟫ + (pa 1 + pp 4) * ⟪va (f - W), va (f - W)⟫ + pp 5 * ∑ h ∈ range 7, ∑ l ∈ range (dN (hm h)), ⟪DV h l, gr (f - W)⟫ ^ 2
  have d : ∑ h ∈ range (7),∑ l ∈ range (dN (hm h)),(∑ i ∈ range (nx (hm h)),dC (hm h) l i*(⟪GX h i,gr f⟫-mv (nx (hm h)) (mK (hm h)) (x h) i))^2=∑ h ∈ range (7),∑ l ∈ range (dN (hm h)),⟪DV h l,gr (f-W)⟫^2 := by
    refine sc fun h k => sc fun l _ => ?_
    --> h : ℕ;  k : h < 7;  l : ℕ;  x✝ : l < dN (hm h)  ⊢ … = ⟪DV h l, gr (f - W)⟫ ^ 2
    rw [DV,cbl]; congr 1; /-> ⊢ ∑ i ∈ range (nx (hm h)), … = ∑ i ∈ range (nx (hm h)), dC (hm h) l i * ⟪GX h i, gr (f - W)⟫ -/ exact sc fun i a => by rw [map_sub,inner_sub_right,wg,gD.one x k a]
  simp only [sum_add_distrib,sum_sub_distrib,←mul_sum] at P
  rw [d,←gK.two g e,←gD.two,←gD.two,←gS.two,←gS.two,←gVV.two,←gVV.two,←gW.two,←gU.two,←gLL.two] at P
  have v : CB nx x VX=ml VV (va W) := by rw [wv,CB_map]; /-> ⊢ CB nx x VX = CB nx x fun h i => (ml VV) (XX h i) -/ rfl
  have l (f) : ⟪CB nx g GX,gr f⟫=⟪CB nx g LX,va f⟫ := by rw [CBl,CBl]; /-> ⊢ (∑ h ∈ range 7, dt (nx (hm h)) (g h) fun i => ⟪GX h i, gr f⟫) = ∑ h ∈ range 7, dt (nx (hm h)) (g h) fun i => ⟪LX h i, va f⟫ -/ exact sc fun h k => by simp only [XW_gr k]
  simp only [←CBl,←wv,←wg,v,l,pv] at P
  have a := amg (CB nx e XX+CB nx g LX-ml VV (va W)) (va f) (ppp 7)
  --> a : 2 * ⟪CB nx e XX + CB nx g LX - (ml VV) (va W), va f⟫ ≤ 1 / pp 7 * ⟪CB nx e XX + CB nx g LX - (ml VV) (va W), CB nx e XX + CB nx g LX - (ml VV) (va W)⟫ + pp 7 * ⟪va f, va f⟫
  have b := mul_nonneg (ppp 6).le (real_inner_self_nonneg (x:=gr f-CB nx p GX))
  --> b : 0 ≤ pp 6 * ⟪gr f - CB nx p GX, gr f - CB nx p GX⟫
  have s : ⟪ml VV (va f),va W⟫=⟪ml VV (va W),va f⟫ := by simp only [ip,ml_ap,mul_right_comm]
  generalize ∑ h ∈ range (7),∑ l ∈ range (dN (hm h)),⟪DV h l,gr (f-W)⟫^2=T at P C
  --> T : ℝ;  C : 0 ≤ … + pp 5 * T
  ilin at a b C
  --> a : 2 * (⟪CB nx e XX, va f⟫ + ⟪CB nx g LX, va f⟫ - ⟪(ml VV) (va W), va f⟫) ≤ 1 / pp 7 * (⟪CB nx e XX, CB nx e XX⟫ + ⟪CB nx g LX, CB nx e XX⟫ - ⟪(ml VV) (va W), CB nx e XX⟫ + (⟪CB nx e XX, CB nx g LX⟫ + ⟪CB nx g LX, CB nx g LX⟫ - ⟪(ml VV) (va W), CB nx g LX⟫) - (⟪CB nx e XX, (ml VV) (va W)⟫ + ⟪CB nx g LX, (ml VV) (va W)⟫ - ⟪(ml VV) (va W), (ml VV) (va W)⟫)) + pp 7 * ⟪va f, va f⟫
  --> b : 0 ≤ pp 6 * (⟪gr f, gr f⟫ - ⟪CB nx p GX, gr f⟫ - (⟪gr f, CB nx p GX⟫ - ⟪CB nx p GX, CB nx p GX⟫))
  --> C : 0 ≤ (pa 2 + pp 3) * (⟪gr f, gr f⟫ - ⟪gr W, gr f⟫ - (⟪gr f, gr W⟫ - ⟪gr W, gr W⟫)) + (⟪(ml VV) (va f), va f⟫ - ⟪(ml VV) (va W), va f⟫ - (⟪(ml VV) (va f), va W⟫ - ⟪(ml VV) (va W), va W⟫)) + (pa 1 + pp 4) * (⟪va f, va f⟫ - ⟪va W, va f⟫ - (⟪va f, va W⟫ - ⟪va W, va W⟫)) + pp 5 * T
  simp only [real_inner_comm] at a b C P s ⊢
  --> a : 2 * (… - ⟪va f, (ml VV) (va W)⟫) ≤ 1 / pp 7 * (⟪CB nx e XX, CB nx e XX⟫ + ⟪CB nx e XX, CB nx g LX⟫ - ⟪CB nx e XX, (ml VV) (va W)⟫ + (… - ⟪CB nx g LX, (ml VV) (va W)⟫) - …) + pp 7 * ⟪va f, va f⟫
  --> b : 0 ≤ pp 6 * (⟪gr f, gr f⟫ - ⟪CB nx p GX, gr f⟫ - (⟪CB nx p GX, gr f⟫ - ⟪CB nx p GX, CB nx p GX⟫))
  --> C : 0 ≤ (pa 2 + pp 3) * (⟪gr f, gr f⟫ - ⟪gr f, gr W⟫ - (⟪gr f, gr W⟫ - ⟪gr W, gr W⟫)) + (⟪va f, (ml VV) (va f)⟫ - ⟪va f, (ml VV) (va W)⟫ - (⟪va W, (ml VV) (va f)⟫ - ⟪va W, (ml VV) (va W)⟫)) + (pa 1 + pp 4) * (⟪va f, va f⟫ - ⟪va f, va W⟫ - (⟪va f, va W⟫ - ⟪va W, va W⟫)) + pp 5 * T
  --> s : ⟪va W, (ml VV) (va f)⟫ = ⟪va f, (ml VV) (va W)⟫
  --> ⊢ 0 ≤ (pa 2 + pp 3 + pp 6) * ⟪gr f, gr f⟫ + ⟪va f, (ml VV) (va f)⟫ + (pa 1 + pp 4 + pp 7) * ⟪va f, va f⟫ + …
  linarith
end

noncomputable section
open MeasureTheory Finset Real Numerics
open scoped RealInnerProductSpace
attribute [-simp] inner_self_eq_norm_sq_to_K
lemma flat (N) (o c : ℕ → ℕ) (f : ℕ → ℝ) (z : o 0=0) (h : ∀ e<N,o (e+1)=o e+c e) : ∑ p ∈ range (o N),f p=∑ e ∈ range (N),∑ j ∈ range (c e),f (o e+j) := by
  induction N with
  | zero => simp [z]
  | succ n ih => rw [h n (by omega),sum_range_add,ih fun e _ => h e (by omega),sum_range_succ]
lemma flatd (N M : ℕ) (f : ℕ → ℕ → ℝ) : ∑ p ∈ range (N*M),f (p/M) (p%M)=∑ e ∈ range (N),∑ j ∈ range (M),f e j := by
  rw [flat N (·*M) (fun _ => M) _ (by simp) (fun _ _ => by ring)]
  refine sc fun e _ => sc fun j h => ?_
  rw [add_comm,Nat.add_mul_div_right _ _ (by omega),Nat.div_eq_of_lt h]; simp [Nat.mod_eq_of_lt h]
abbrev HP := PiLp 2 (fun _ : Fin (sz 1) => H1)
def sg (n : ℕ) (u : H1) : HP := WithLp.toLp 2 fun k => if k.val=n then u else 0
lemma sgi {n} (h : n<sz 1) (u) (w : HP) : ⟪sg n u,w⟫=⟪u,w ⟨n,h⟩⟫ := by
  rw [PiLp.inner_apply,sum_eq_single ⟨n,h⟩]
  --> ⊢ ⟪(sg n u).ofLp ⟨n, h⟩, w.ofLp ⟨n, h⟩⟫ = ⟪u, w.ofLp ⟨n, h⟩⟫
  · simp [sg]
  --> ⊢ ∀ b ∈ univ, b ≠ ⟨n, h⟩ → ⟪(sg n u).ofLp b, w.ofLp b⟫ = 0
  · intro b _ k; have : b.val≠n := fun e => k (Fin.ext e); /-> b : Fin (sz 1);  a✝ : b ∈ univ;  k : b ≠ ⟨n, h⟩ -/ simp [sg,this]
  --> ⊢ ⟨n, h⟩ ∉ univ → ⟪(sg n u).ofLp ⟨n, h⟩, w.ofLp ⟨n, h⟩⟫ = 0
  · simp
lemma sgg {n} (h : n<sz 1) (k u v) : ⟪sg n u,sg k v⟫=if n=k then ⟪u,v⟫ else 0 := by
  rw [sgi h]; simp only [sg]; /-> ⊢ ⟪u, if n = k then v else 0⟫ = if n = k then ⟪u, v⟫ else 0 -/ split_ifs <;> simp
def CH (n x) := ∑ j ∈ range (cN n),cc n j*gz (ca n j) (cB n j) x
def bump (n : ℕ) (x : Space) : H1 := exp (-ct n*‖x‖^2) • PG 0 (ct n) (2*ct n*co 0 x) (2*ct n*co 1 x) (2*ct n*co 2 x)
lemma bump1 (n x z) : bump n x z=exp (-ct n*‖x‖^2)*(Ph 0 z*g3 (ct n) (2*ct n*co 0 x) (2*ct n*co 1 x) (2*ct n*co 2 x) z) := by
  simp [bump,PG_ap (ctp n)]
lemma bump2 (n x z) : bump n x z=exp (-ct n*‖x-z‖^2) := by
  simp only [bump1,Ph0,one_mul,g3,g1,←exp_add,nsq,co_sub]; congr 1; /-> ⊢ -ct n * (co 0 x ^ 2 + co 1 x ^ 2 + co 2 x ^ 2) + (2 * ct n * co 0 x * co 0 z - ct n * co 0 z ^ 2 + (2 * ct n * co 1 x * co 1 z - ct n * co 1 z ^ 2) + (2 * ct n * co 2 x * co 2 z - ct n * co 2 z ^ 2)) = -ct n * ((co 0 x - co 0 z) ^ 2 + (co 1 x - co 1 z) ^ 2 + (co 2 x - co 2 z) ^ 2) -/ ring
lemma bumpb (n x y) : ⟪bump n x,bump n y⟫=im 0 (ct n+ct n) 0*exp (-ka 2 (cI n)*‖x-y‖^2) := by
  have p := ctp n
  --> p : 0 < ct n
  rw [ip]; simp only [bump2 n x,bump1 n y,mul_left_comm _ (exp (-ct n*‖y‖^2))]
  --> ⊢ ∫ (x_1 : Space), rexp (-ct n * ‖y‖ ^ 2) * (rexp (-ct n * ‖x - x_1‖ ^ 2) * (Ph 0 x_1 * g3 (ct n) (2 * ct n * co 0 y) (2 * ct n * co 1 y) (2 * ct n * co 2 y) x_1)) = …
  rw [integral_const_mul]; unfold Ph; rw [gconv (add_pos p p),←imI,show ka 2 (cI n)=ct n/2 by simp [ct,l2]]
  have e (a b c d) : pex (hl 0) a b c d=1 := by simp [pex,hl,mom]
  have k (a b c d e f : ℝ) (h : a+c+e=f) : exp a*(1*(b*exp c/d*exp e))=b/d*exp f := by simp only [←h,exp_add]; /-> ⊢ rexp a * (1 * (b * rexp c / d * rexp e)) = b / d * (rexp a * rexp c * rexp e) -/ ring
  simp only [e,I0,g3,g1,←exp_add]
  rw [k _ _ _ _ _ (-(ct n/2)*‖x-y‖^2)]
  --> ⊢ π * √π / ((ct n + ct n) * √(ct n + ct n)) * rexp (-(ct n / 2) * ‖x - y‖ ^ 2) = Im 0 (ct n + ct n) 0 * rexp (-(ct n / 2) * ‖x - y‖ ^ 2)
  · simp [Im,I0]
  · simp only [nsq,co_sub]; field_simp; /-> ⊢ 2 * ((co 0 y ^ 2 + co 1 y ^ 2 + co 2 y ^ 2) * (-(4 * (1 + 1)) + 2 ^ 2) + 4 * (co 0 x * (co 0 y * 2 - co 0 x) + co 1 x * (co 1 y * 2 - co 1 x) + co 2 x * (co 2 y * 2 - co 2 x))) = -(4 * (1 + 1) * ((co 0 x - co 0 y) ^ 2 + (co 1 x - co 1 y) ^ 2 + (co 2 x - co 2 y) ^ 2)) -/ ring
def PH (x : Space) : HP := WithLp.toLp 2 fun k => (cs k*CH k x) • bump k x
lemma PHH (x y) : ⟪PH x,PH y⟫=∑ n ∈ range (sz 1),kw 2 (cI n)*exp (-ka 2 (cI n)*‖x-y‖^2)*(CH n x*CH n y) := by
  rw [PiLp.inner_apply,sum_range]; refine sum_congr rfl fun n _ => ?_
  --> n : Fin (sz 1);  x✝ : n ∈ univ
  --> ⊢ ⟪(PH x).ofLp n, (PH y).ofLp n⟫ = kw 2 (cI ↑n) * rexp (-ka 2 (cI ↑n) * ‖x - y‖ ^ 2) * (CH (↑n) x * CH (↑n) y)
  have p : 0 < im 0 (ct n+ct n) 0 := by have := ctp n; rw [←imI,Im,I0]; /-> this : 0 < ct ↑n  ⊢ 0 < ↑(Nat.factorial 0) / (ct ↑n + ct ↑n) ^ 0 * (π * √π * rexp (0 ^ 2 / (4 * (ct ↑n + ct ↑n))) / ((ct ↑n + ct ↑n) * √(ct ↑n + ct ↑n))) -/ positivity
  have : cs n^2*im 0 (ct n+ct n) 0=kw 2 (cI n) := by
    simp only [cs,l0]; rw [sq_sqrt (div_nonneg (kwp _ _) p.le)]; /-> ⊢ kw 2 (cI ↑n) / im 0 (ct ↑n + ct ↑n) 0 * im 0 (ct ↑n + ct ↑n) 0 = kw 2 (cI ↑n) -/ exact div_mul_cancel₀ _ p.ne'
  simp only [PH]; ilin; rw [bumpb,←this]; /-> ⊢ cs ↑n * CH (↑n) y * (cs ↑n * CH (↑n) x * (im 0 (ct ↑n + ct ↑n) 0 * rexp (-ka 2 (cI ↑n) * ‖x - y‖ ^ 2))) = cs ↑n ^ 2 * im 0 (ct ↑n + ct ↑n) 0 * rexp (-ka 2 (cI ↑n) * ‖x - y‖ ^ 2) * (CH (↑n) x * CH (↑n) y) -/ ring
lemma PHA {n a h} (k : n<sz 1) (p : 0<a) (hh : h<7) (b x) : ⟪sg n (AG h a b),PH x⟫=∑ j ∈ range (cN n),cc n j*cf (hm h) n a b*(Ph h x*gz (ca n j+a*cl n a) (cB n j+b*cl n a) x) := by
  rw [sgi k]; simp only [PH]; ilin; rw [real_inner_comm,ip]
  --> ⊢ cs n * CH n x * ∫ (x_1 : Space), ↑(bump n x) x_1 * ↑(AG h a b) x_1 = …
  simp only [bump2,AG_ap p,gz_add]; simp only [gz]; rw [hconv (add_pos p (ctp n)) hh,CH,mul_sum,sum_mul]
  --> ⊢ ∑ i ∈ range (cN n), cs n * (cc n i * gz (ca n i) (cB n i) x) * ((ct n / (a + ct n)) ^ hm h * Ph h x * (I0 (a + ct n) (b ^ 2) * g3 (a * (ct n / (a + ct n))) 0 0 (b * (ct n / (a + ct n))) x)) = ∑ x_1 ∈ range (cN n), cc n x_1 * cf (hm h) n a b * (Ph h x * (g3 (ca n x_1) 0 0 (cB n x_1) x * g3 (a * cl n a) 0 0 (b * cl n a) x))
  refine sc fun j _ => ?_
  --> j : ℕ;  x✝ : j < cN n
  --> ⊢ cs n * (cc n j * gz (ca n j) (cB n j) x) * … = cc n j * cf (hm h) n a b * (Ph h x * (g3 (ca n j) 0 0 (cB n j) x * g3 (a * cl n a) 0 0 (b * cl n a) x))
  simp [cf,←imI,Im,cl,gz]; /-> ⊢ cs n * (cc n j * g3 (ca n j) 0 0 (cB n j) x) * … = cc n j * (cs n * (ct n / (a + ct n)) ^ hm h * I0 (a + ct n) (b ^ 2)) * (Ph h x * (g3 (ca n j) 0 0 (cB n j) x * g3 (a * (ct n / (a + ct n))) 0 0 (b * (ct n / (a + ct n))) x)) -/ ring
lemma WF2 (n x) : WF 2 n x= -(CH n x*CH n x) := by
  rw [CH,sum_mul_sum,←flatd,←sum_neg_distrib]; /-> ⊢ WF 2 n x = ∑ x_1 ∈ range (cN n * cN n), -(cc n (x_1 / cN n) * gz (ca n (x_1 / cN n)) (cB n (x_1 / cN n)) x * (cc n (x_1 % cN n) * gz (ca n (x_1 % cN n)) (cB n (x_1 % cN n)) x)) -/ exact sc fun j _ => by simp [wc,wa,wb,gz_add]; /-> j : ℕ;  x✝ : j < wn 2 n  ⊢ cc n (j / cN n) * cc n (j % cN n) * (gz (ca n (j / cN n)) (cB n (j / cN n)) x * gz (ca n (j % cN n)) (cB n (j % cN n)) x) = cc n (j / cN n) * gz (ca n (j / cN n)) (cB n (j / cN n)) x * (cc n (j % cN n) * gz (ca n (j % cN n)) (cB n (j % cN n)) x) -/ ring
lemma PHle (F : Facts) (x y) : ⟪PH x,PH y⟫ ≤ ks 2 (‖x-y‖^2) := by
  have e : ⟪PH x,PH y⟫=∑ k ∈ range (kn 2),kw 2 k*exp (-ka 2 k*‖x-y‖^2)*∑ n ∈ range (sz 1),if cI n=k then CH n x*CH n y else 0 := by
    simp only [mul_sum]; rw [sum_comm,PHH]; /-> ⊢ ∑ n ∈ range (sz 1), kw 2 (cI n) * rexp (-ka 2 (cI n) * ‖x - y‖ ^ 2) * (CH n x * CH n y) = ∑ y_1 ∈ range (sz 1), ∑ x_1 ∈ range (kn 2), kw 2 x_1 * rexp (-ka 2 x_1 * ‖x - y‖ ^ 2) * if cI y_1 = x_1 then CH y_1 x * CH y_1 y else 0 -/ exact sc fun n h => by simp [F.2.2.2.2.1.2 n h]
  rw [e,ks]; refine sle fun k h => mul_le_of_le_one_right (mul_nonneg (kwp _ _) (exp_pos _).le) ?_
  --> k : ℕ;  h : k < kn 2  ⊢ (∑ n ∈ range (sz 1), if cI n = k then CH n x * CH n y else 0) ≤ 1
  have : ∑ n ∈ range (sz 1),((if cI n=k then WF 2 n x else 0)+(if cI n=k then WF 2 n y else 0)+2*if cI n=k then CH n x*CH n y else 0) ≤ 0 :=
    sum_nonpos fun n _ => by simp only [WF2]; /-> n : ℕ;  x✝ : n ∈ range (sz 1)  ⊢ (((if cI n = k then -(CH n x * CH n x) else 0) + if cI n = k then -(CH n y * CH n y) else 0) + 2 * …) ≤ 0 -/ split_ifs <;> nlinarith [sq_nonneg (CH n x-CH n y)]
  simp only [sum_add_distrib,←mul_sum] at this
  --> this : (((∑ x_1 ∈ range (sz 1), if cI x_1 = k then WF 2 x_1 x else 0) + ∑ x ∈ range (sz 1), if cI x = k then WF 2 x y else 0) + 2 * ∑ i ∈ range (sz 1), if cI i = k then CH i x * CH i y else 0) ≤ 0
  linarith [(wgrid F x).2 k h,(wgrid F y).2 k h]
def ET0 : HP := ∑ n ∈ range (sz 1),cb (uN n) (uc n) fun j => sg n (AG 0 (ua n j) (uB n j))
lemma uap (n j) : 0<ua n j := psp _
lemma eap (m i e) : 0<ea m i e := psp _
lemma fap (m i p) : 0<fa m i p := add_pos (psp _) (clp _ (eap _ _ _))
lemma ET0P (x) : ⟪ET0,PH x⟫=∑ n ∈ range (sz 1),WF 1 n x := by
  rw [ET0,sum_inner]; refine sc fun n h => ?_
  --> n : ℕ;  h : n < sz 1  ⊢ ⟪cb (uN n) (uc n) fun j => sg n (AG 0 (ua n j) (uB n j)), PH x⟫ = WF 1 n x
  simp only [cbl,PHA h (uap _ _) z7,mul_sum]; rw [sum_comm,←flatd]
  --> ⊢ ∑ p ∈ range (cN n * uN n), uc n (p % uN n) * (cc n (p / uN n) * cf (hm 0) n (ua n (p % uN n)) (uB n (p % uN n)) * (Ph 0 x * gz (ca n (p / uN n) + ua n (p % uN n) * cl n (ua n (p % uN n))) (cB n (p / uN n) + uB n (p % uN n) * cl n (ua n (p % uN n))) x)) = WF 1 n x
  exact sc fun j _ => by simp [wc,wa,wb,Ph0]; /-> j : ℕ;  x✝ : j < cN n * uN n  ⊢ (long) -/ ring
lemma ET00 : ⟪ET0,ET0⟫=e00 0 := by
  rw [ET0,sum_inner]; refine sc fun n h => ?_
  --> n : ℕ;  h : n < sz 1
  --> ⊢ ⟪cb (uN n) (uc n) fun j => sg n (AG 0 (ua n j) (uB n j)), ∑ n ∈ range (sz 1), cb (uN n) (uc n) fun j => sg n (AG 0 (ua n j) (uB n j))⟫ = ∑ j ∈ range (uN n), uc n j * ∑ l ∈ range (uN n), im 0 (ua n j + ua n l) (uB n j + uB n l) * uc n l
  rw [inner_sum,sum_eq_single_of_mem n (mem_range.2 h)]
  --> ⊢ ⟪cb (uN n) (uc n) fun j => sg n (AG 0 (ua n j) (uB n j)), cb (uN n) (uc n) fun j => sg n (AG 0 (ua n j) (uB n j))⟫ = ∑ j ∈ range (uN n), uc n j * ∑ l ∈ range (uN n), im 0 (ua n j + ua n l) (uB n j + uB n l) * uc n l
  · simp only [_root_.gram,sgg h,AA (uap _ _) (uap _ _) z7 z7,if_true,hm0]
  --> ⊢ ∀ b ∈ range (sz 1), b ≠ n → ⟪…, cb (uN b) (uc b) fun j => sg b (AG 0 (ua b j) (uB b j))⟫ = 0
  · intro b _ k; /-> b : ℕ;  a✝ : b ∈ range (sz 1);  k : b ≠ n -/ simp [_root_.gram,sgg h,k.symm]
def ET (h k : ℕ) : HP := cb (eM (hm h) (iO (hm h) k)) (ec (hm h) k) fun e => sg (eI (hm h) (iO (hm h) k) e) (AG h (ea (hm h) (iO (hm h) k) e) (eB (hm h) (iO (hm h) k) e))
def FF (h k : ℕ) : H1 := cb (fn (hm h) (iO (hm h) k)) (fc (hm h) k) fun p => AG h (fa (hm h) (iO (hm h) k) p) (fb (hm h) (iO (hm h) k) p)
lemma iOl (F : Facts) {h k} (a : h<7) (b : k<nM (hm h)) : iO (hm h) k<9 := (F.2.2.2.2.2.2.1 _ (hm_lt a)).2 k b
lemma ETP (F : Facts) {h k} (a : h<7) (b : k<nM (hm h)) (x) : ⟪ET h k,PH x⟫=FF h k x := by
  obtain ⟨z,s⟩ := F.2.2.2.2.2.2.2.1 _ (hm_lt a) _ (iOl F a b)
  --> z : pO (hm h) (iO (hm h) k) 0 = 0
  --> s : ∀ e < eM (hm h) (iO (hm h) k), eI (hm h) (iO (hm h) k) e < sz 1 ∧ pO (hm h) (iO (hm h) k) (e + 1) = pO (hm h) (iO (hm h) k) e + cN (eI (hm h) (iO (hm h) k) e) ∧ ∀ j < cN (eI (hm h) (iO (hm h) k) e), pE (hm h) (iO (hm h) k) (pO (hm h) (iO (hm h) k) e + j) = e ∧ pC (hm h) (iO (hm h) k) (pO (hm h) (iO (hm h) k) e + j) = j
  rw [ET,FF,cbl,cb_ap,fn,flat _ _ _ _ z fun e h => (s e h).2.1]; refine sc fun e he => ?_
  --> e : ℕ;  he : e < eM (hm h) (iO (hm h) k)
  --> ⊢ ec (hm h) k e * ⟪sg (eI (hm h) (iO (hm h) k) e) (AG h (ea (hm h) (iO (hm h) k) e) (eB (hm h) (iO (hm h) k) e)), PH x⟫ = ∑ j ∈ range (cN (eI (hm h) (iO (hm h) k) e)), fc (hm h) k (pO (hm h) (iO (hm h) k) e + j) * ↑(AG h (fa (hm h) (iO (hm h) k) (pO (hm h) (iO (hm h) k) e + j)) (fb (hm h) (iO (hm h) k) (pO (hm h) (iO (hm h) k) e + j))) x
  rw [PHA (s e he).1 (eap _ _ _) a,mul_sum]; refine sc fun j hj => ?_
  --> j : ℕ;  hj : j < cN (eI (hm h) (iO (hm h) k) e)
  --> ⊢ ec (hm h) k e * (cc (eI (hm h) (iO (hm h) k) e) j * cf (hm h) (eI (hm h) (iO (hm h) k) e) (ea (hm h) (iO (hm h) k) e) (eB (hm h) (iO (hm h) k) e) * (Ph h x * gz (ca (eI (hm h) (iO (hm h) k) e) j + ea (hm h) (iO (hm h) k) e * cl (eI (hm h) (iO (hm h) k) e) (ea (hm h) (iO (hm h) k) e)) (cB (eI (hm h) (iO (hm h) k) e) j + eB (hm h) (iO (hm h) k) e * cl (eI (hm h) (iO (hm h) k) e) (ea (hm h) (iO (hm h) k) e)) x)) = …
  rw [AG_ap (fap _ _ _)]; simp only [fc,fa,fb,(s e he).2.2 j hj]; /-> ⊢ … = ec (hm h) k e * (cc (eI (hm h) (iO (hm h) k) e) j * cf (hm h) (eI (hm h) (iO (hm h) k) e) (ea (hm h) (iO (hm h) k) e) (eB (hm h) (iO (hm h) k) e)) * (Ph h x * gz (ca (eI (hm h) (iO (hm h) k) e) j + ea (hm h) (iO (hm h) k) e * cl (eI (hm h) (iO (hm h) k) e) (ea (hm h) (iO (hm h) k) e)) (cB (eI (hm h) (iO (hm h) k) e) j + eB (hm h) (iO (hm h) k) e * cl (eI (hm h) (iO (hm h) k) e) (ea (hm h) (iO (hm h) k) e)) x) -/ ring
lemma ETB (F : Facts) (w) : ∑ h ∈ range (7),∑ k ∈ range (nM (hm h)),⟪ET h k,w⟫^2 ≤ ⟪w,w⟫ := by
  have g : Gr nM ET ET eg := by
    intro h a k b i c j d
    --> h : ℕ;  a : h < 7;  k : ℕ;  b : k < 7;  i : ℕ;  c : i < nM (hm h);  j : ℕ;  d : j < nM (hm k)
    --> ⊢ ⟪ET h i, ET k j⟫ = if h = k then eg (hm h) i j else 0
    have s := (F.2.2.2.2.2.2.2.1 _ (hm_lt a) _ (iOl F a c)).2
    --> s : ∀ e < eM (hm h) (iO (hm h) i), eI (hm h) (iO (hm h) i) e < sz 1 ∧ pO (hm h) (iO (hm h) i) (e + 1) = pO (hm h) (iO (hm h) i) e + cN (eI (hm h) (iO (hm h) i) e) ∧ ∀ j < cN (eI (hm h) (iO (hm h) i) e), pE (hm h) (iO (hm h) i) (pO (hm h) (iO (hm h) i) e + j) = e ∧ pC (hm h) (iO (hm h) i) (pO (hm h) (iO (hm h) i) e + j) = j
    rw [ET,ET,_root_.gram]; split_ifs with e
    --> e : h = k
    --> ⊢ ∑ i_1 ∈ range (eM (hm h) (iO (hm h) i)), ec (hm h) i i_1 * ∑ j_1 ∈ range (eM (hm k) (iO (hm k) j)), ⟪sg (eI (hm h) (iO (hm h) i) i_1) (AG h (ea (hm h) (iO (hm h) i) i_1) (eB (hm h) (iO (hm h) i) i_1)), sg (eI (hm k) (iO (hm k) j) j_1) (AG k (ea (hm k) (iO (hm k) j) j_1) (eB (hm k) (iO (hm k) j) j_1))⟫ * ec (hm k) j j_1 = eg (hm h) i j
    · subst e; /-> b : h < 7;  d : j < nM (hm h)  ⊢ ∑ i_1 ∈ range (eM (hm h) (iO (hm h) i)), ec (hm h) i i_1 * ∑ j_1 ∈ range (eM (hm h) (iO (hm h) j)), ⟪…, sg (eI (hm h) (iO (hm h) j) j_1) (AG h (ea (hm h) (iO (hm h) j) j_1) (eB (hm h) (iO (hm h) j) j_1))⟫ * ec (hm h) j j_1 = eg (hm h) i j -/ exact sc fun e he => by simp only [sgg (s e he).1,AA (eap _ _ _) (eap _ _ _) a a,if_true,l0]
    --> e : ¬h = k
    --> ⊢ ∑ i_1 ∈ range (eM (hm h) (iO (hm h) i)), ec (hm h) i i_1 * ∑ j_1 ∈ range (eM (hm k) (iO (hm k) j)), ⟪sg (eI (hm h) (iO (hm h) i) i_1) (AG h (ea (hm h) (iO (hm h) i) i_1) (eB (hm h) (iO (hm h) i) i_1)), sg (eI (hm k) (iO (hm k) j) j_1) (AG k (ea (hm k) (iO (hm k) j) j_1) (eB (hm k) (iO (hm k) j) j_1))⟫ * ec (hm k) j j_1 = 0
    · exact sum_eq_zero fun f he => by simp [sgg (s f (mem_range.1 he)).1,AA (eap _ _ _) (eap _ _ _) a b,e]
  exact sub_nonneg.1 (real_inner_self_nonneg.trans (g.res (fun m h => (F.2.2.2.2.2.2.1 m h).1) w))
def RN (n : ℕ) : Space := !₂[0,0,zp n]
def NU (k) (x : Space) := ∑ n ∈ range (5),zq n*ks k (‖x-RN n‖^2)
lemma NUe (k x) : -NU k x=∑ n ∈ range (5),∑ j ∈ range (kn k),nuc k n j*gz (ka k j) (2*ka k j*zp n) x := by
  simp only [NU,ks,mul_sum,←sum_neg_distrib]; refine sc fun n _ => sc fun j _ => ?_
  --> n : ℕ;  x✝¹ : n < 5;  j : ℕ;  x✝ : j < kn k
  --> ⊢ -(zq n * (kw k j * rexp (-ka k j * ‖x - RN n‖ ^ 2))) = nuc k n j * gz (ka k j) (2 * ka k j * zp n) x
  simp only [nuc,gz_e,neg_mul,mul_assoc,←exp_add]; congr 4; simp [nsq,co_e,rh,RN]; /-> ⊢ -(ka k j * (x.ofLp 0 ^ 2 + x.ofLp 1 ^ 2 + (x.ofLp 2 - zp n) ^ 2)) = -(ka k j * zp n ^ 2) + (2 * (ka k j * (zp n * x.ofLp 2)) - ka k j * (x.ofLp 0 ^ 2 + x.ofLp 1 ^ 2 + x.ofLp 2 ^ 2)) -/ ring
lemma tri {n} (f : Fin n → Fin n → ℝ) (h : ∀ i j,f i j=f j i) : ∑ i,∑ j,f i j=∑ i,f i i+2*∑ i,∑ j∈Iio i,f i j := …  -- left out, as it's much like another proof
def PO (a b) (x : Cf) := ∑ i,(∑ j∈Iio i,ks a (‖x i-x j‖^2)-NU b (x i))
lemma point (F : Facts) (x : Cf) : 19*pa 0-e00 0/2+tot VV x+(∑ h ∈ range (7),∑ k ∈ range (nM (hm h)),(tot (FF h k) x-⟪ET h k,ET0⟫)^2)/2 ≤ PO 2 0 x := by
  have a := ETB F (∑ i,PH (x i)-ET0)
  --> a : ∑ h ∈ range 7, ∑ k ∈ range (nM (hm h)), ⟪ET h k, ∑ i, PH (x i) - ET0⟫ ^ 2 ≤ ⟪∑ i, PH (x i) - ET0, ∑ i, PH (x i) - ET0⟫
  rw [sc fun h a => sc fun k b => show _=(tot (FF h k) x-⟪ET h k,ET0⟫)^2 by simp only [inner_sub_right,inner_sum,ETP F a b,tot]] at a
  --> a : ∑ i ∈ range 7, ∑ i_1 ∈ range (nM (hm i)), (tot (FF i i_1) x - ⟪ET i i_1, ET0⟫) ^ 2 ≤ …
  ilin at a; rw [real_inner_comm ET0 (∑ i,PH (x i)),sum_inner,ET00] at a; simp only [inner_sum] at a
  --> a : … ≤ ∑ x_1, ∑ i, ⟪PH (x x_1), PH (x i)⟫ - ∑ i, ⟪ET0, PH (x i)⟫ - (∑ i, ⟪ET0, PH (x i)⟫ - e00 0)
  rw [tri _ fun _ _ => real_inner_comm _ _] at a
  --> a : … ≤ ∑ i, ⟪PH (x i), PH (x i)⟫ + 2 * ∑ i, ∑ j < i, ⟪PH (x i), PH (x j)⟫ - ∑ i, ⟪ET0, PH (x i)⟫ - (∑ i, ⟪ET0, PH (x i)⟫ - e00 0)
  have b (y) : pa 0+VV y+⟪PH y,PH y⟫/2 ≤ ⟪ET0,PH y⟫-NU 0 y := by
    have w := (wgrid F y).1
    --> w : pa 0 ≤ ∑ n ∈ range 6, WF 0 n y + ∑ n ∈ range (sz 1), (WF 1 n y + kw 2 (cI n) / 2 * WF 2 n y)
    have c : ∑ n ∈ range (5),WF 0 n y= -NU 0 y := by rw [NUe]; /-> ⊢ ∑ n ∈ range 5, WF 0 n y = ∑ n ∈ range 5, ∑ j ∈ range (kn 0), nuc 0 n j * gz (ka 0 j) (2 * ka 0 j * zp n) y -/ exact sc fun n h => by simp [WF,wn,wa,wb,wc,h]
    have d : WF 0 5 y= -VV y := by simp [WF,wn,wa,wb,wc,VV,cb_ap,AG_ap (vep _),Ph0]
    have e : ∑ n ∈ range (sz 1),kw 2 (cI n)/2*WF 2 n y= -(⟪PH y,PH y⟫/2) := by
      rw [PHH,sum_div,←sum_neg_distrib]; /-> ⊢ … = ∑ x ∈ range (sz 1), -(kw 2 (cI x) * rexp (-ka 2 (cI x) * ‖y - y‖ ^ 2) * (CH x y * CH x y) / 2) -/ exact sc fun n _ => by simp [WF2]; /-> n : ℕ;  x✝ : n < sz 1  ⊢ kw 2 (cI n) / 2 * (CH n y * CH n y) = kw 2 (cI n) * (CH n y * CH n y) / 2 -/ ring
    rw [sum_range_succ,sum_add_distrib] at w; rw [ET0P]; /-> w : pa 0 ≤ ∑ x ∈ range 5, WF 0 x y + WF 0 5 y + (∑ x ∈ range (sz 1), WF 1 x y + ∑ x ∈ range (sz 1), kw 2 (cI x) / 2 * WF 2 x y)  ⊢ pa 0 + ↑VV y + ⟪PH y, PH y⟫ / 2 ≤ ∑ n ∈ range (sz 1), WF 1 n y - NU 0 y -/ linarith
  have c := sum_le_sum fun i (_ : i∈univ) => add_le_add (b (x i)) (sum_le_sum fun j (_ : j∈Iio i) => PHle F (x i) (x j))
  --> c : ∑ i, (pa 0 + ↑VV (x i) + ⟪PH (x i), PH (x i)⟫ / 2 + ∑ i_1 < i, ⟪PH (x i), PH (x i_1)⟫) ≤ ∑ i, (⟪ET0, PH (x i)⟫ - NU 0 (x i) + ∑ i_1 < i, ks 2 (‖x i - x i_1‖ ^ 2))
  rw [tot]; simp only [PO,sum_add_distrib,sum_sub_distrib,←sum_div,sum_const,card_fin,nsmul_eq_mul] at c ⊢; push_cast at c; /-> c : 19 * pa 0 + ∑ x_1, ↑VV (x x_1) + (∑ i, ⟪PH (x i), PH (x i)⟫) / 2 + ∑ x_1, ∑ i < x_1, ⟪PH (x x_1), PH (x i)⟫ ≤ ∑ x_1, ⟪ET0, PH (x x_1)⟫ - ∑ x_1, NU 0 (x x_1) + ∑ x_1, ∑ i < x_1, ks 2 (‖x x_1 - x i‖ ^ 2)  ⊢ 19 * pa 0 - e00 0 / 2 + ∑ i, ↑VV (x i) + … ≤ ∑ x_1, ∑ j < x_1, ks 2 (‖x x_1 - x j‖ ^ 2) - ∑ x_1, NU 0 (x x_1) -/ linarith
end

noncomputable section
open MeasureTheory Finset Real Numerics
open scoped RealInnerProductSpace
attribute [-simp] inner_self_eq_norm_sq_to_K
def xv (h) (c : ℕ → ℝ) := cb (nx (hm h)) c (XX h)
lemma xvv {h} (k : h<7) (a b) : ⟪xv h a,xv h b⟫=∑ x ∈ range (nx (hm h)),a x*∑ y ∈ range (nx (hm h)),mS (hm h) x y*b y := by
  simp only [xv,_root_.gram,XS k k,if_true]
def OO (i) := xv 0 (ox i)
lemma OOe (i) : OO i=cb 28 (oc i) fun j => XX 0 (oi i j) := by
  rw [←scat (N:=nx 0) (oi i) _ _ fun _ _ => Nat.mod_lt _ (Nat.succ_pos _)]; unfold OO xv ox; /-> ⊢ cb (nx (hm 0)) (fun x => ∑ j ∈ range 28, if oi i j = x then oc i j else 0.0) (XX 0) = cb (nx 0) (fun x => ∑ j ∈ range 28, if oi i j = x then oc i j else 0) (XX 0) -/ simp only [l0,hm0]
lemma GGe (h k) : xv h (gg (hm h) k)=cb (gM (hm h) (iO (hm h) k)) (gC (hm h) k) fun j => XX h (gi (hm h) (iO (hm h) k) j) := by
  rw [←scat (N:=nx (hm h)) (gi _ _) _ _ fun _ _ => Nat.mod_lt _ (Nat.succ_pos _)]; unfold xv gg; /-> ⊢ cb (nx (hm h)) (fun x => ∑ j ∈ range (gM (hm h) (iO (hm h) k)), if gi (hm h) (iO (hm h) k) j = x then gC (hm h) k j else 0.0) (XX h) = cb (nx (hm h)) (fun x => ∑ j ∈ range (gM (hm h) (iO (hm h) k)), if gi (hm h) (iO (hm h) k) j = x then gC (hm h) k j else 0) (XX h) -/ simp only [l0]
lemma unitv {n c} {v : ℕ → H1} {s} (p : 0<s) (e : ⟪cb n c v,cb n c v⟫=s) : ⟪cb n (fun j => 1/√s*c j) v,cb n (fun j => 1/√s*c j) v⟫=1 := by
  have : cb n (fun j => 1/√s*c j) v=(1/√s) • cb n c v := by simp only [cb,smul_sum,mul_smul]
  rw [this]; ilin; rw [e]; field_simp; /-> ⊢ s = √s ^ 2 -/ exact (sq_sqrt p.le).symm
lemma OOn (F : Facts) {i} (h : i<9) : ⟪OO i,OO i⟫=1 := by
  rw [OOe]; unfold oc; try simp only [l1]
  --> ⊢ ⟪cb 28 (fun j => 1 / √(onr i) * oC i j) fun j => XX 0 (oi i j), cb 28 (fun j => 1 / √(onr i) * oC i j) fun j => XX 0 (oi i j)⟫ = 1
  exact unitv (by simpa [l0] using F.2.2.2.2.2.2.2.2.2.2.2.2.2.1.2 i h) (by simp only [_root_.gram,XS z7 z7,if_true,hm0,onr])
lemma OOa (i) : OO i=cb 28 (fun j => oc i j*xc 0 (oi i j)) fun j => AG 0 (xa 0 (oi i j)) (xB 0 (oi i j)) := by
  simp only [OOe,cb,XX,hm0,mul_smul]
lemma subsq (a b : H1) : ⟪a-b,a-b⟫=⟪a,a⟫-2*⟪b,a⟫+⟪b,b⟫ := by ilin; rw [real_inner_comm a b]; /-> ⊢ ⟪a, a⟫ - ⟪a, b⟫ - (⟪a, b⟫ - ⟪b, b⟫) = ⟪a, a⟫ - 2 * ⟪a, b⟫ + ⟪b, b⟫ -/ ring
lemma sumsq (n) (v : ℕ → H1) : ⟪∑ i ∈ range (n),v i,∑ i ∈ range (n),v i⟫=∑ i ∈ range (n),∑ j ∈ range (i+1),tw i j*⟪v i,v j⟫ := by
  rw [sum_inner]; simp only [inner_sum]; /-> ⊢ ∑ x ∈ range n, ∑ i ∈ range n, ⟪v x, v i⟫ = ∑ i ∈ range n, ∑ j ∈ range (i + 1), tw i j * ⟪v i, v j⟫ -/ exact half _ _ fun _ _ => real_inner_comm _ _
lemma fe_e {h} (a : h<7) (k) : ⟪ml (FF h k) (OO (iO (hm h) k))-xv h (gF (hm h) k),ml (FF h k) (OO (iO (hm h) k))-xv h (gF (hm h) k)⟫=fe (hm h) k := by
  rw [subsq,xvv a,mlc,FF,cb_map]; simp only [fe,l2]; congr 2
  --> ⊢ ⟪cb (fn (hm h) (iO (hm h) k)) (fc (hm h) k) fun i => (ml (OO (iO (hm h) k))) (AG h (fa (hm h) (iO (hm h) k) i) (fb (hm h) (iO (hm h) k) i)), cb (fn (hm h) (iO (hm h) k)) (fc (hm h) k) fun i => (ml (OO (iO (hm h) k))) (AG h (fa (hm h) (iO (hm h) k) i) (fb (hm h) (iO (hm h) k) i))⟫ = ∑ p ∈ range (fn (hm h) (iO (hm h) k)), ∑ q ∈ range (p + 1), tw p q * fc (hm h) k p * fc (hm h) k q * ft q p (hm h) (iO (hm h) k)
  · rw [cb,sumsq]; refine sc fun p hp => sc fun q hq => ?_
    --> p : ℕ;  hp : p < fn (hm h) (iO (hm h) k);  q : ℕ;  hq : q < p + 1
    --> ⊢ tw p q * ⟪fc (hm h) k p • (ml (OO (iO (hm h) k))) (AG h (fa (hm h) (iO (hm h) k) p) (fb (hm h) (iO (hm h) k) p)), fc (hm h) k q • (ml (OO (iO (hm h) k))) (AG h (fa (hm h) (iO (hm h) k) q) (fb (hm h) (iO (hm h) k) q))⟫ = …
    ilin; rw [OOa,mlS (fun _ => xap _ _) (fap _ _ _) (fap _ _ _) a a,ft,if_pos rfl,if_pos ⟨hp,by omega⟩]
    simp only [oofe,oo,o2,o2a,o2b]; ring
  --> ⊢ 2 * ⟪xv h (gF (hm h) k), cb (fn (hm h) (iO (hm h) k)) (fc (hm h) k) fun i => (ml (OO (iO (hm h) k))) (AG h (fa (hm h) (iO (hm h) k) i) (fb (hm h) (iO (hm h) k) i))⟫ = 2 * ∑ x ∈ range (nx (hm h)), gF (hm h) k x * ∑ p ∈ range (fn (hm h) (iO (hm h) k)), fx x (hm h) (iO (hm h) k) p * fc (hm h) k p
  · congr 1; rw [xv,_root_.gram]; refine sc fun x hx => congrArg _ (sc fun p hp => ?_)
    --> x : ℕ;  hx : x < nx (hm h);  p : ℕ;  hp : p < fn (hm h) (iO (hm h) k)
    --> ⊢ ⟪XX h x, (ml (OO (iO (hm h) k))) (AG h (fa (hm h) (iO (hm h) k) p) (fb (hm h) (iO (hm h) k) p))⟫ * fc (hm h) k p = …
    rw [fx,if_pos ⟨hx,hp⟩,OOa,mlC (fun _ => xap _ _) (fap _ _ _),cbr]
    --> ⊢ (∑ i ∈ range 28, oc (iO (hm h) k) i * xc 0 (oi (iO (hm h) k) i) * ⟪XX h x, AG h (xa 0 (oi (iO (hm h) k) i) + fa (hm h) (iO (hm h) k) p) (xB 0 (oi (iO (hm h) k) i) + fb (hm h) (iO (hm h) k) p)⟫) * fc (hm h) k p = (∑ j ∈ range 28, oc (iO (hm h) k) j * xc 0 (oi (iO (hm h) k) j) * xo (hm h) x (xa 0 (oi (iO (hm h) k) j) + fa (hm h) (iO (hm h) k) p) (xB 0 (oi (iO (hm h) k) j) + fb (hm h) (iO (hm h) k) p)) * fc (hm h) k p
    simp only [XA a a (add_pos (xap _ _) (fap _ _ _)),if_true]
def RG (m : ℕ) (a b : ℝ) := GG (fun x => rh x^m) a 0 0 b
lemma RG_ap {a} (p : 0<a) (m b x) : RG m a b x=rh x^m*gz a b x := GG_ap (by fun_prop) p _ _ _ _
lemma RGG {a c m n} (p : 0<a) (q : 0<c) (h : m+n<7) (b d) : ⟪RG m a b,RG n c d⟫=im (m+n) (a+c) (b+d) := by
  rw [←imI,←rint (add_pos p q) _ h,ip]; congr 1; ext x; rw [←gz,gz_add,RG_ap p,RG_ap q]; /-> x : Space  ⊢ rh x ^ m * gz a b x * (rh x ^ n * gz c d x) = rh x ^ (m + n) * (gz a b x * gz c d x) -/ ring
lemma rap (m i p j) : 0<ra m i p j := add_pos (fap _ _ _) (xap _ _)
def RR (m i) := ∑ p ∈ range (fn m i),cb (gM m i) (rc m i p) fun j => RG m (ra m i p j) (rb m i p j)
lemma rer_e {m} (a : m<4) (i) : ⟪RR m i-xv 0 (gR m i),RR m i-xv 0 (gR m i)⟫=rer i m := by
  rw [subsq,xvv z7]; simp only [rer,l2,hm0]; congr 2
  --> ⊢ ⟪RR m i, RR m i⟫ = ∑ p ∈ range (fn m i), ∑ q ∈ range (p + 1), tw p q * rt q p m i
  · rw [RR,sumsq]; refine sc fun p hp => sc fun q hq => ?_
    --> p : ℕ;  hp : p < fn m i;  q : ℕ;  hq : q < p + 1
    --> ⊢ tw p q * ⟪cb (gM m i) (rc m i p) fun j => RG m (ra m i p j) (rb m i p j), cb (gM m i) (rc m i q) fun j => RG m (ra m i q j) (rb m i q j)⟫ = tw p q * rt q p m i
    rw [rt,if_pos ⟨hp,by omega⟩,rtfe]; /-> ⊢ … = tw p q * ∑ j ∈ range (gM m i), rc m i p j * ∑ l ∈ range (gM m i), im (m + m) (ra m i p j + ra m i q l) (rb m i p j + rb m i q l) * rc m i q l -/ simp only [_root_.gram,RGG (rap _ _ _ _) (rap _ _ _ _) (show m+m<7 by omega)]
  --> ⊢ 2 * ⟪xv 0 (gR m i), RR m i⟫ = 2 * ∑ x ∈ range (nx 0), gR m i x * rx x m i
  · congr 1; rw [xv,cbl]; refine sc fun x hx => congrArg _ ?_
    --> x : ℕ;  hx : x < nx (hm 0)  ⊢ ⟪XX 0 x, RR m i⟫ = rx x m i
    have : XX 0 x=xc 0 x • RG 0 (xa 0 x) (xB 0 x) := by ext y; /-> y : Space  ⊢ ↑(XX 0 x) y = ↑(xc 0 x • RG 0 (xa 0 x) (xB 0 x)) y -/ simp [XX,AG_ap (xap _ _),RG_ap (xap _ _),Ph0]
    simp only [RR,inner_sum,cbr]; /-> ⊢ ∑ x_1 ∈ range (fn m i), ∑ i_1 ∈ range (gM m i), rc m i x_1 i_1 * ⟪XX 0 x, RG m (ra m i x_1 i_1) (rb m i x_1 i_1)⟫ = rx x m i -/ simp only [this,real_inner_smul_left,RGG (xap _ _) (rap _ _ _ _) (show 0+m<7 by omega),zero_add,rx]
lemma RRs (i) : ∑ h ∈ range (7),∑ k ∈ range (nM (hm h)),dl (iO (hm h) k) i • ml (FF h k) (xv h (gg (hm h) k))=∑ h ∈ range (7),RR (hm h) i := by
  ext x
  --> x : Space  ⊢ ↑(∑ h ∈ range 7, …) x = ↑(∑ h ∈ range 7, RR (hm h) i) x
  have e (w : ℕ → ℝ) : ∑ h ∈ range (7),Ph h x^2*w (hm h)=∑ h ∈ range (7),rh x^hm h*w (hm h) := by
    have s : √2^2=2 := by simp
    simp [sum_range_succ,hm,Ph,hl,pev_cons,pev_nil,rh]; grind
  simp only [HH.sum]
  --> ⊢ ∑ x_1 ∈ range 7, ∑ i_1 ∈ range (nM (hm x_1)), ↑(dl (iO (hm x_1) i_1) i • (ml (FF x_1 i_1)) (xv x_1 (gg (hm x_1) i_1))) x = ∑ i_1 ∈ range 7, ↑(RR (hm i_1) i) x
  refine (sc fun h _ => ?_).trans ((e fun m => ∑ p ∈ range (fn m i),∑ j ∈ range (gM m i),rc m i p j*gz (ra m i p j) (rb m i p j) x).trans (sc fun h _ => ?_))
  --> h : ℕ;  x✝ : h < 7
  --> ⊢ ∑ i_1 ∈ range (nM (hm h)), ↑(dl (iO (hm h) i_1) i • (ml (FF h i_1)) (xv h (gg (hm h) i_1))) x = Ph h x ^ 2 * ∑ p ∈ range (fn (hm h) i), ∑ j ∈ range (gM (hm h) i), rc (hm h) i p j * gz (ra (hm h) i p j) (rb (hm h) i p j) x
  · simp only [rc,sum_mul,mul_sum]; simp only [sum_comm (t:=range (nM (hm h))) (s:=range (gM _ _))]; rw [sum_comm]; refine sc fun k _ => ?_
    --> k : ℕ;  x✝ : k < nM (hm h)
    --> ⊢ ↑(dl (iO (hm h) k) i • (ml (FF h k)) (xv h (gg (hm h) k))) x = ∑ x_1 ∈ range (fn (hm h) i), ∑ x_2 ∈ range (gM (hm h) i), Ph h x ^ 2 * (dl (iO (hm h) k) i * (fc (hm h) k x_1 * (gC (hm h) k x_2 * xc (hm h) (gi (hm h) i x_2))) * gz (ra (hm h) i x_1 x_2) (rb (hm h) i x_1 x_2) x)
    by_cases c : iO (hm h) k=i
    --> c : iO (hm h) k = i
    · simp only [HH.smul,ml_ap,GGe,FF,cb_ap,c]; rw [sum_mul_sum]; simp only [mul_sum]
      --> ⊢ ∑ x_1 ∈ range (fn (hm h) i), ∑ i_1 ∈ range (gM (hm h) i), dl i i * (fc (hm h) k x_1 * ↑(AG h (fa (hm h) i x_1) (fb (hm h) i x_1)) x * (gC (hm h) k i_1 * ↑(XX h (gi (hm h) i i_1)) x)) = ∑ x_1 ∈ range (fn (hm h) i), ∑ x_2 ∈ range (gM (hm h) i), Ph h x ^ 2 * (dl i i * … * …)
      refine sc fun p _ => sc fun j _ => ?_
      --> p : ℕ;  x✝¹ : p < fn (hm h) i;  j : ℕ;  x✝ : j < gM (hm h) i
      --> ⊢ dl i i * (fc (hm h) k p * ↑(AG h (fa (hm h) i p) (fb (hm h) i p)) x * (gC (hm h) k j * ↑(XX h (gi (hm h) i j)) x)) = Ph h x ^ 2 * (dl i i * (fc (hm h) k p * (gC (hm h) k j * xc (hm h) (gi (hm h) i j))) * gz (ra (hm h) i p j) (rb (hm h) i p j) x)
      simp only [XX,HH.smul,AG_ap (xap _ _),AG_ap (fap _ _ _),ra,rb,gz_add]; /-> ⊢ dl i i * (fc (hm h) k p * (Ph h x * gz (fa (hm h) i p) (fb (hm h) i p) x) * (gC (hm h) k j * (xc (hm h) (gi (hm h) i j) * (Ph h x * gz (xa (hm h) (gi (hm h) i j)) (xB (hm h) (gi (hm h) i j)) x)))) = Ph h x ^ 2 * (… * (gz (fa (hm h) i p) (fb (hm h) i p) x * gz (xa (hm h) (gi (hm h) i j)) (xB (hm h) (gi (hm h) i j)) x)) -/ ring
    --> c : ¬iO (hm h) k = i
    · simp [dl,c]
  --> h : ℕ;  x✝ : h < 7
  --> ⊢ rh x ^ hm h * ∑ p ∈ range (fn (hm h) i), ∑ j ∈ range (gM (hm h) i), rc (hm h) i p j * gz (ra (hm h) i p j) (rb (hm h) i p j) x = ↑(RR (hm h) i) x
  · simp only [RR,HH.sum,cb_ap,RG_ap (rap _ _ _ _),mul_sum]; /-> ⊢ ∑ x_1 ∈ range (fn (hm h) i), ∑ i_1 ∈ range (gM (hm h) i), rh x ^ hm h * (rc (hm h) i x_1 i_1 * gz (ra (hm h) i x_1 i_1) (rb (hm h) i x_1 i_1) x) = ∑ x_1 ∈ range (fn (hm h) i), ∑ x_2 ∈ range (gM (hm h) i), rc (hm h) i x_1 x_2 * (rh x ^ hm h * gz (ra (hm h) i x_1 x_2) (rb (hm h) i x_1 x_2) x) -/ exact sc fun _ _ => sc fun _ _ => by ring
def Tr (p h) (M : ℕ → ℕ → ℝ) := ∑ i ∈ range (nx (hm h)),∑ j ∈ range (nx (hm h)),M i j*Ga p (XX h i) (XX h j)
lemma Tr1 (p h) (a b : ℕ → ℝ) : Tr p h (fun i j => a i*b j)=Ga p (xv h a) (xv h b) := by
  rw [Tr,sum_comm]; simp only [xv,cb,map_sum,map_smul,LinearMap.sum_apply,LinearMap.smul_apply,smul_eq_mul,mul_sum]; /-> ⊢ ∑ y ∈ range (nx (hm h)), ∑ x ∈ range (nx (hm h)), a x * b y * ((Ga p) (XX h x)) (XX h y) = ∑ x ∈ range (nx (hm h)), ∑ i ∈ range (nx (hm h)), b x * (a i * ((Ga p) (XX h i)) (XX h x)) -/ exact sc fun _ _ => sc fun _ _ => by ring
lemma Tr2 (p h) (a b : ℕ → ℕ → ℝ) : Tr p h (fun i j => a i j+b i j)=Tr p h a+Tr p h b := by simp only [Tr,add_mul,sum_add_distrib]
lemma Tr3 (p h) (a b : ℕ → ℕ → ℝ) : Tr p h (fun i j => a i j-b i j)=Tr p h a-Tr p h b := by simp only [Tr,sub_mul,sum_sub_distrib]
lemma Tr4 (p h c) (a : ℕ → ℕ → ℝ) : Tr p h (fun i j => c*a i j)=c*Tr p h a := by simp only [Tr,mul_sum,mul_assoc]
lemma Tr5 (p h n) (a : ℕ → ℕ → ℕ → ℝ) : Tr p h (fun i j => ∑ k ∈ range (n),a i j k)=∑ k ∈ range (n),Tr p h fun i j => a i j k := by
  simp only [Tr,sum_mul]; /-> ⊢ ∑ x ∈ range (nx (hm h)), ∑ x_1 ∈ range (nx (hm h)), ∑ i ∈ range n, a x x_1 i * ((Ga p) (XX h x)) (XX h x_1) = ∑ k ∈ range n, ∑ x ∈ range (nx (hm h)), ∑ x_1 ∈ range (nx (hm h)), a x x_1 k * ((Ga p) (XX h x)) (XX h x_1) -/ exact (sc fun _ _ => sum_comm).trans sum_comm
lemma modes (F : Facts) {p} (S : St p) (c : ℕ → ℕ → ℝ) : ∑ h ∈ range (7),Tr p h (fun i j => mF i j (hm h))-∑ h ∈ range (7),cost (hm h) ≤ (∑ h ∈ range (7),∑ k ∈ range (nM (hm h)),∫ x,(tot (FF h k) x-c h k)^2*p x^2)/2 := by
  have A (h) (a : h<7) (k) (b : k<nM (hm h)) : ∑ i ∈ range (9),dl (iO (hm h) k) i*Ga p (ml (FF h k) (xv h (gg (hm h) k))) (OO i)+ps (gL (hm h) k)*Ga p (OO (iO (hm h) k)) (OO (iO (hm h) k))-Ga p (xv h (gF (hm h) k)) (xv h (gg (hm h) k))-ps (gV (hm h) k)*Ga p (xv h (gH (hm h) k)) (xv h (gH (hm h) k))-mc k (hm h) ≤ (∫ x,(tot (FF h k) x-c h k)^2*p x^2)/2 := by
    have m := mode S (OOn F (iOl F a b)) (FF h k) (xv h (gg (hm h) k)) (xv h (gH (hm h) k)) (c h k) (psp (gL (hm h) k)) (psp (gV (hm h) k))
    have e := le_of_abs_le (Ga_cs S (ml (FF h k) (OO (iO (hm h) k))-xv h (gF (hm h) k)) (xv h (gg (hm h) k)))
    --> e : ((Ga p) ((ml (FF h k)) (OO (iO (hm h) k)) - xv h (gF (hm h) k))) (xv h (gg (hm h) k)) ≤ 2 * √(⟪(ml (FF h k)) (OO (iO (hm h) k)) - xv h (gF (hm h) k), (ml (FF h k)) (OO (iO (hm h) k)) - xv h (gF (hm h) k)⟫ * ⟪xv h (gg (hm h) k), xv h (gg (hm h) k)⟫)
    have s (u v) : xv h u-xv h v=xv h fun i => u i-v i := by simp only [xv,cb,sub_smul,sum_sub_distrib]
    rw [fe_e a,xvv a] at e; rw [s,xvv a,xvv a] at m; ilin at e
    --> e : ((Ga p) ((ml (FF h k)) (OO (iO (hm h) k)))) (xv h (gg (hm h) k)) - ((Ga p) (xv h (gF (hm h) k))) (xv h (gg (hm h) k)) ≤ 2 * √(fe (hm h) k * ∑ x ∈ range (nx (hm h)), gg (hm h) k x * ∑ y ∈ range (nx (hm h)), mS (hm h) x y * gg (hm h) k y)
    rw [mc,if_pos b]; simp only [dl,l0,l1,l2,ite_mul,zero_mul,one_mul,sum_ite_eq,mem_range,iOl F a b,if_true,n1,n2]; linarith
  have B (h) (a : h<7) (i) (b : i<9) : Ga p (xv 0 (gR (hm h) i)) (OO i)-2*√(rer i (hm h)) ≤ Ga p (RR (hm h) i) (OO i) := by
    have e := neg_le_of_abs_le (Ga_cs S (RR (hm h) i-xv 0 (gR (hm h) i)) (OO i))
    --> e : -(2 * √(⟪RR (hm h) i - xv 0 (gR (hm h) i), RR (hm h) i - xv 0 (gR (hm h) i)⟫ * ⟪OO i, OO i⟫)) ≤ ((Ga p) (RR (hm h) i - xv 0 (gR (hm h) i))) (OO i)
    rw [rer_e (hm_lt a),OOn F b,mul_one] at e; ilin at e; /-> e : -(2 * √(rer i (hm h))) ≤ ((Ga p) (RR (hm h) i)) (OO i) - ((Ga p) (xv 0 (gR (hm h) i))) (OO i) -/ linarith
  have C (h) (a : h<7) (k) (_ : k<yN (hm h)) := (Ga_le S (xv h (yC (hm h) k))).trans_eq (congrArg _ (xvv a _ _))
  --> C : ∀ h < 7, ∀ k < yN (hm h), ((Ga p) (xv h (yC (hm h) k))) (xv h (yC (hm h) k)) ≤ 2 * ∑ x ∈ range (nx (hm h)), yC (hm h) k x * ∑ y ∈ range (nx (hm h)), mS (hm h) x y * yC (hm h) k y
  have D := sc (n:=9) fun i _ => congrArg (Ga p · (OO i)) (RRs i)
  --> D : ∑ i ∈ range 9, ((Ga p) (∑ h ∈ range 7, ∑ k ∈ range (nM (hm h)), dl (iO (hm h) k) i • (ml (FF h k)) (xv h (gg (hm h) k)))) (OO i) = ∑ i ∈ range 9, ((Ga p) (∑ h ∈ range 7, RR (hm h) i)) (OO i)
  simp only [map_sum,map_smul,LinearMap.sum_apply,LinearMap.smul_apply,smul_eq_mul,sum_comm (s:=range 9)] at D
  --> D : ∑ x ∈ range 7, ∑ y ∈ range (nM (hm x)), ∑ x_1 ∈ range 9, dl (iO (hm x) y) x_1 * ((Ga p) ((ml (FF x y)) (xv x (gg (hm x) y)))) (OO x_1) = ∑ y ∈ range 7, ∑ x ∈ range 9, ((Ga p) (RR (hm y) x)) (OO x)
  have E := sle fun h a => add_le_add (add_le_add (sle (A h a)) (sle (B h a))) (sle (C h a))
  have G (f : ℕ → ℝ) : ∑ h ∈ range (7),dl (hm h) 0*f h=f 0 := by simp [sum_range_succ,dl,hm]
  simp only [mF,Tr2,Tr3,Tr4,Tr5,Tr1,sum_add_distrib,G]
  --> ⊢ Tr p 0 mF0 + ∑ x ∈ range 7, (∑ x_1 ∈ range (yN (hm x)), ((Ga p) (xv x (yC (hm x) x_1))) (xv x (yC (hm x) x_1)) - (∑ x_1 ∈ range (nM (hm x)), ((Ga p) (xv x (gF (hm x) x_1))) (xv x (gg (hm x) x_1)) + ∑ x_1 ∈ range (nM (hm x)), ps (gV (hm x) x_1) * ((Ga p) (xv x (gH (hm x) x_1))) (xv x (gH (hm x) x_1)))) - ∑ h ∈ range 7, cost (hm h) ≤ …
  unfold mF0
  --> ⊢ (Tr p 0 fun x y => ∑ h ∈ range 7, (∑ i ∈ range 9, gR ((h + 1) / 2) i x * ox i y + ∑ k ∈ range (nM ((h + 1) / 2)), ps (gL ((h + 1) / 2) k) * (ox (iO ((h + 1) / 2) k) x * ox (iO ((h + 1) / 2) k) y))) + … - ∑ h ∈ range 7, cost (hm h) ≤ …
  simp only [Tr2,Tr4,Tr5,Tr1,hmE,cost,l2,OO,sum_add_distrib,sum_sub_distrib,←sum_div] at D E ⊢
  --> D : ∑ x ∈ range 7, ∑ y ∈ range (nM (hm x)), ∑ x_1 ∈ range 9, dl (iO (hm x) y) x_1 * … (xv 0 (ox x_1)) = ∑ y ∈ range 7, ∑ x ∈ range 9, ((Ga p) (RR (hm y) x)) (xv 0 (ox x))
  --> ⊢ (long)
  clear A B C G; linarith
lemma ks_mo (k) {f : Cf → Space} (c : Continuous f) : Mo fun x => ks k (‖f x‖^2) := by
  refine Mo.bdd (by unfold ks; fun_prop) (∑ j ∈ range (kn k),kw k j) fun x => ?_
  --> x : Cf  ⊢ |ks k (‖f x‖ ^ 2)| ≤ ∑ j ∈ range (kn k), kw k j
  rw [abs_of_nonneg (ksp _ _),ks]
  --> ⊢ ∑ j ∈ range (kn k), kw k j * rexp (-ka k j * ‖f x‖ ^ 2) ≤ ∑ j ∈ range (kn k), kw k j
  exact sle fun j _ => mul_le_of_le_one_right (kwp _ _) (exp_le_one_iff.2 (by nlinarith [kap k j,sq_nonneg ‖f x‖]))
@[fun_prop] lemma ks_mo2 (k i j) : Mo fun x : Cf => ks k (‖x i-x j‖^2) := ks_mo k (by fun_prop)
@[fun_prop] lemma ks_mo1 (k i y) : Mo fun x : Cf => ks k (‖x i-y‖^2) := ks_mo k (by fun_prop)
@[fun_prop] lemma NU_mo (k i) : Mo fun x : Cf => NU k (x i) := by unfold NU; /-> ⊢ Mo fun x => ∑ n ∈ range 5, zq n * ks k (‖x i - RN n‖ ^ 2) -/ fun_prop
@[fun_prop] lemma PO_mo (a b) : Mo fun x => PO a b x := Mo.sum _ fun i => (Mo.sum _ fun j => ks_mo2 a i j).sub (NU_mo b i)
def KE (q : Fin 19 → Fin 3 → HN) := ∑ i,∑ k,⟪q i k,q i k⟫
lemma lower (F : Facts) {p} (S : St p) (dp : Differentiable ℝ p) (q : Fin 19 → Fin 3 → HN) (hq : ∀ i k,Dv (eN i k) p (q i k)) : low 0 ≤ (1/2-76*ps (kE 0))*KE q+(∫ x,PO 2 0 x*p x^2)+(enn 0-361*kC 0) := by
  have A := lift1 S dp q hq ((range 7).sigma fun h => range (nx (hm h))×ˢrange (nx (hm h))) (fun j => mF j.2.1 j.2.2 (hm j.1)) (fun j => XX j.1 j.2.1) (fun j => XX j.1 j.2.2) VV (pa 2+pp 3+pp 6) (pa 1+pp 4+pp 7) fun f g h => by
    --> f : H1;  g : Fin 3 → H1;  h : Has f g
    --> ⊢ 0 ≤ (pa 2 + pp 3 + pp 6) * ∑ k, ⟪g k, g k⟫ + ⟪(ml VV) f, f⟫ + (pa 1 + pp 4 + pp 7) * ⟪f, f⟫ + ∑ j ∈ (range 7).sigma fun h => range (nx (hm h)) ×ˢ range (nx (hm h)), mF j.snd.1 j.snd.2 (hm j.fst) * (⟪XX j.fst j.snd.2, f⟫ * ⟪XX j.fst j.snd.1, f⟫)
    refine (fine F ⟨(f,WithLp.toLp 2 g),h⟩).trans_eq (congrArg₂ _ (by erw [grn]; rfl) ?_)
    --> ⊢ ∑ h_1 ∈ range 7, dt (nx (hm h_1)) (fun i => ⟪XX h_1 i, va ⟨(f, WithLp.toLp 2 g), h⟩⟫) (mv (nx (hm h_1)) (fun i j => mF i j (hm h_1)) fun i => ⟪XX h_1 i, va ⟨(f, WithLp.toLp 2 g), h⟩⟫) = …
    simp only [sum_sigma,sum_product,dt,mv,mul_sum]; refine sc fun h _ => sc fun i _ => sc fun j _ => ?_
    --> h : ℕ;  x✝² : h < 7;  i : ℕ;  x✝¹ : i < nx (hm h);  j : ℕ;  x✝ : j < nx (hm h)
    --> ⊢ ⟪XX h i, va ⟨(f, WithLp.toLp 2 g), h✝⟩⟫ * (mF i j (hm h) * ⟪XX h j, va ⟨(f, WithLp.toLp 2 g), h✝⟩⟫) = mF i j (hm h) * (⟪XX h j, f⟫ * ⟪XX h i, f⟫)
    change ⟪XX h i,f⟫*(_*⟪XX h j,f⟫)=_; /-> ⊢ ⟪XX h i, f⟫ * (mF i j (hm h) * ⟪XX h j, f⟫) = mF i j (hm h) * (⟪XX h j, f⟫ * ⟪XX h i, f⟫) -/ ring
  --> A : 0 ≤ ((pa 2 + pp 3 + pp 6) * ∑ i, ∑ k, ⟪q i k, q i k⟫ + ∫ (x : Cf), tot VV x * ↑p x ^ 2) + 19 * (pa 1 + pp 4 + pp 7) + ∑ j ∈ (range 7).sigma fun h => range (nx (hm h)) ×ˢ range (nx (hm h)), mF j.snd.1 j.snd.2 (hm j.fst) * ((Ga p) (XX j.fst j.snd.1)) (XX j.fst j.snd.2)
  have B := modes F S fun h k => ⟪ET h k,ET0⟫
  --> B : (∑ h ∈ range 7, Tr p h fun i j => mF i j (hm h)) - ∑ h ∈ range 7, cost (hm h) ≤ (∑ h ∈ range 7, ∑ k ∈ range (nM (hm h)), ∫ (x : Cf), (tot (FF h k) x - ⟪ET h k, ET0⟫) ^ 2 * ↑p x ^ 2) / 2
  have C : ∫ x,((19*pa 0-e00 0/2)*p x^2+tot VV x*p x^2+1/2*∑ h ∈ range (7),∑ k ∈ range (nM (hm h)),(tot (FF h k) x-⟪ET h k,ET0⟫)^2*p x^2) ≤ ∫ x,PO 2 0 x*p x^2 := imono fun x => by
    --> x : Cf
    --> ⊢ (19 * pa 0 - e00 0 / 2) * ↑p x ^ 2 + tot VV x * ↑p x ^ 2 + 1 / 2 * ∑ h ∈ range 7, ∑ k ∈ range (nM (hm h)), (tot (FF h k) x - ⟪ET h k, ET0⟫) ^ 2 * ↑p x ^ 2 ≤ PO 2 0 x * ↑p x ^ 2
    simp only [←sum_mul]; /-> ⊢ … + 1 / 2 * ((∑ i ∈ range 7, ∑ i_1 ∈ range (nM (hm i)), (tot (FF i i_1) x - ⟪ET i i_1, ET0⟫) ^ 2) * ↑p x ^ 2) ≤ PO 2 0 x * ↑p x ^ 2 -/ linarith [mul_le_mul_of_nonneg_right (point F x) (sq_nonneg (p x))]
  simp (disch:=fun_prop) only [iadd,isum,integral_const_mul,←ipn,S.n] at C
  --> C : ((19 * pa 0 - e00 0 / 2) * 1 + ∫ (x : Cf), tot VV x * ↑p x ^ 2) + 1 / 2 * ∑ x ∈ range 7, ∑ i ∈ range (nM (hm x)), ∫ (x_1 : Cf), (tot (FF x i) x_1 - ⟪ET x i, ET0⟫) ^ 2 * ↑p x_1 ^ 2 ≤ ∫ (x : Cf), PO 2 0 x * ↑p x ^ 2
  simp only [sum_sigma,sum_product,Tr] at A B
  --> A : 0 ≤ … + ∑ x ∈ range 7, ∑ x_1 ∈ range (nx (hm x)), ∑ x_2 ∈ range (nx (hm x)), mF x_1 x_2 (hm x) * ((Ga p) (XX x x_1)) (XX x x_2)
  --> B : ∑ h ∈ range 7, ∑ x ∈ range (nx (hm h)), ∑ x_1 ∈ range (nx (hm h)), mF x x_1 (hm h) * ((Ga p) (XX h x)) (XX h x_1) - ∑ h ∈ range 7, cost (hm h) ≤ …
  have D := mul_le_mul_of_nonneg_right F.2.2.2.2.2.2.2.2.2.2.2.2.1 (show 0≤KE q from sum_nonneg fun _ _ => sum_nonneg fun _ _ => real_inner_self_nonneg)
  --> D : (pa 2 + pp 3 + pp 6 + 76 * ps (kE 0)) * KE q ≤ 0.5 * KE q
  simp only [low,hmE,KE,l2] at D ⊢; /-> D : (pa 2 + pp 3 + pp 6 + 76 * ps (kE 0)) * ∑ i, ∑ k, ⟪q i k, q i k⟫ ≤ 0.5 * ∑ i, ∑ k, ⟪q i k, q i k⟫  ⊢ enn 0 - e00 0 / 2 + 19 * (pa 0 - 19 * kC 0 - (pa 1 + pp 4 + pp 7)) - ∑ h ∈ range 7, cost (hm h) ≤ ((1 / 2 - 76 * ps (kE 0)) * ∑ i, ∑ k, ⟪q i k, q i k⟫ + ∫ (x : Cf), PO 2 0 x * ↑p x ^ 2) + (enn 0 - 361 * kC 0) -/ linarith
end

noncomputable section
open MeasureTheory Finset Real Numerics
open scoped RealInnerProductSpace
attribute [-simp] inner_self_eq_norm_sq_to_K
lemma ae1 (i) (y : Space) : ∀ᵐ x : Cf,x i-y≠0 := by
  filter_upwards [Measure.ae_eval_ne (fun _ : Fin 19 => (volume : Measure Space)) i y] with x h using sub_ne_zero.2 h
lemma ae2 {i j} (h : j≠i) : ∀ᵐ x : Cf,x i-x j≠0 := by
  let L : Cf →ₗ[ℝ] Space := LinearMap.proj (R:=ℝ) (φ:=fun _ : Fin 19 => Space) i-LinearMap.proj (R:=ℝ) (φ:=fun _ : Fin 19 => Space) j
  refine measure_eq_zero_iff_ae_notMem.1 (Measure.addHaar_submodule volume L.ker fun e => ?_)
  --> e : L.ker = ⊤  ⊢ False
  have := LinearMap.congr_fun (LinearMap.ker_eq_top.1 e) (eN i 0)
  --> this : L (eN i 0) = 0 (eN i 0)
  simp [L,eN,h,e3] at this
def IB (f : Cf → ℝ) (c : ℝ) := Integrable f ∧ ∫ x,f x ≤ c
lemma IB.sum {ι : Type} (s : Finset ι) {f : ι → Cf → ℝ} {c : ι → ℝ} (h : ∀ i∈s,IB (f i) (c i)) : IB (fun x => ∑ i∈s,f i x) (∑ i∈s,c i) :=
  ⟨integrable_finset_sum _ fun i k => (h i k).1,by rw [integral_finset_sum _ fun i k => (h i k).1]; /-> ⊢ ∑ i ∈ s, ∫ (a : Cf), f i a ≤ ∑ i ∈ s, c i -/ exact sum_le_sum fun i k => (h i k).2⟩
lemma IB.mul {f c a} (h : IB f c) (p : 0≤a) : IB (fun x => a*f x) (a*c) := ⟨h.1.const_mul _,by rw [integral_const_mul]; gcongr; /-> ⊢ ∫ (a : Cf), f a ≤ c -/ exact h.2⟩
lemma IB.add {f g c d} (h : IB f c) (k : IB g d) : IB (fun x => f x+g x) (c+d) := ⟨h.1.add k.1,by rw [integral_add h.1 k.1]; /-> ⊢ (∫ (a : Cf), f a) + ∫ (a : Cf), g a ≤ c + d -/ exact add_le_add h.2 k.2⟩
lemma zqp (n) : 0≤zq n := by unfold zq; /-> ⊢ 0 ≤ if n = 1 then 1.0 else if n = 2 then 3.0 else 5.0 -/ split_ifs <;> norm_num
lemma zqs : ∑ n ∈ range (5),zq n=19 := by norm_num [sum_range_succ,zq]
lemma pot (x : Cf) : states.potential x=∑ i,(∑ j∈Iio i,1/‖x i-x j‖-∑ n ∈ range (5),zq n*(1/‖x i-RN n‖))+enn 0 := by
  refine congrArg₂ (·+·) (sum_congr rfl fun i _ => congrArg _ ?_) ?_
  --> i : Fin 19;  x✝ : i ∈ univ
  --> ⊢ (List.map (fun n => n.1 / ‖x i - n.2‖) nuclei).sum = ∑ n ∈ range 5, zq n * (1 / ‖x i - RN n‖)
  · norm_num [nuclei,sum_range_succ,zq,RN,zp]; /-> ⊢ 5 / ‖x i - !₂[0, 0, -(2959 / 500)]‖ + (‖x i - !₂[0, 0, -(1501 / 500)]‖⁻¹ + (3 / ‖x i - !₂[0, 0, 6697 / 1000]‖ + (5 / ‖x i - !₂[0, 0, 679 / 250]‖ + 5 / ‖x i - !₂[0, 0, -(27 / 125)]‖))) = 5 * ‖x i - !₂[0, 0, -(2959 / 500)]‖⁻¹ + ‖x i - !₂[0, 0, -(1501 / 500)]‖⁻¹ + 3 * ‖x i - !₂[0, 0, 6697 / 1000]‖⁻¹ + 5 * ‖x i - !₂[0, 0, 679 / 250]‖⁻¹ + 5 * ‖x i - !₂[0, 0, -(27 / 125)]‖⁻¹ -/ ring
  --> ⊢ nuclearRepulsion nuclei = enn 0
  · have e (a b : ℝ) : ‖(!₂[0,0,a] : Space)-!₂[0,0,b]‖=|a-b| := by simp [EuclideanSpace.norm_eq,Fin.sum_univ_three,sqrt_sq_eq_abs]
    simp only [nuclei,nuclearRepulsion,List.map,e]; /-> ⊢ [5 * 1 / |-5.918 - -3.002|, 5 * 3 / |-5.918 - 6.697|, 5 * 5 / |-5.918 - 2.716|, 5 * 5 / |-5.918 - -0.216|].sum + ([1 * 3 / |-3.002 - 6.697|, 1 * 5 / |-3.002 - 2.716|, 1 * 5 / |-3.002 - -0.216|].sum + ([3 * 5 / |6.697 - 2.716|, 3 * 5 / |6.697 - -0.216|].sum + ([5 * 5 / |2.716 - -0.216|].sum + ([].sum + 0)))) = enn 0 -/ norm_num [enn,sum_range_succ,zq,zp]
lemma both (F : Facts) {p : HN} (n : ⟪p,p⟫=1) (dp : Differentiable ℝ p) (q : Fin 19 → Fin 3 → HN) (hq : ∀ i k,Dv (eN i k) p (q i k)) :
    (1/2-76*ps (kE 0))*KE q+(∫ x,PO 2 0 x*p x^2)+(enn 0-361*kC 0) ≤ states.energy p ∧ states.energy p ≤ (1/2+76*ps (kE 1))*KE q+(∫ x,PO 1 3 x*p x^2)+(enn 0+171*kC 1) := by
  have m (i k) : Mo fun x : Cf => x i k := Mo.lin ((EuclideanSpace.proj k).comp (ContinuousLinearMap.proj (R:=ℝ) (φ:=fun _ : Fin 19 => Space) i))
  have h1 (i y) : IB _ _ := hardy (eN i) (fun x => x i-y) (fun k => (m i k).sub (Mo.const _)) (fun k l x t => by simp [eN,e3]; ring) p (q i) (hq i) (ae1 i y)
  --> h1 : ∀ (i : Fin 19) (y : Space), IB (fun x => (‖x i - y‖ ^ 2)⁻¹ * ↑p x ^ 2) (4 * ∑ k, ⟪q i k, q i k⟫)
  have h2 (i j) (h : j≠i) : IB _ _ := hardy (eN i) (fun x => x i-x j) (fun k => (m i k).sub (m j k)) (fun k l x t => by simp [eN,e3,h]; ring) p (q i) (hq i) (ae2 h)
  --> h2 : ∀ (i j : Fin 19), j ≠ i → IB (fun x => (‖x i - x j‖ ^ 2)⁻¹ * ↑p x ^ 2) (4 * ∑ k, ⟪q i k, q i k⟫)
  have A := (IB.sum univ fun i _ => IB.sum (range 5) fun n _ => (h1 i (RN n)).mul (zqp n)).mul (psp (kE 0)).le
  --> A : IB (fun x => ps (kE 0) * ∑ i, ∑ i_1 ∈ range 5, zq i_1 * ((‖x i - RN i_1‖ ^ 2)⁻¹ * ↑p x ^ 2)) (ps (kE 0) * ∑ i, ∑ i_1 ∈ range 5, zq i_1 * (4 * ∑ k, ⟪q i k, q i k⟫))
  have B := IB.sum univ fun i _ => IB.sum (Iio i) fun j h => h2 i j (mem_Iio.1 h).ne
  --> B : IB (fun x => ∑ i, ∑ i_1 < i, (‖x i - x i_1‖ ^ 2)⁻¹ * ↑p x ^ 2) (∑ i, ∑ i_1 < i, 4 * ∑ k, ⟪q i k, q i k⟫)
  replace B := IB.mul (c:=76*KE q) ⟨B.1,B.2.trans (by
    --> ⊢ ∑ i, ∑ i_1 < i, 4 * ∑ k, ⟪q i k, q i k⟫ ≤ 76 * KE q
    rw [KE,mul_sum]; refine sum_le_sum fun i _ => ?_
    --> i : Fin 19;  x✝ : i ∈ univ  ⊢ ∑ i_1 < i, 4 * ∑ k, ⟪q i k, q i k⟫ ≤ 76 * ∑ k, ⟪q i k, q i k⟫
    have a : 0≤∑ k,⟪q i k,q i k⟫ := sum_nonneg fun _ _ => real_inner_self_nonneg
    have b : (i.val:ℝ)≤19 := mod_cast i.2.le
    rw [sum_const,Fin.card_Iio,nsmul_eq_mul]; nlinarith)⟩ (psp (kE 1)).le
  --> B : IB (fun x => ps (kE 1) * ∑ i, ∑ i_1 < i, (‖x i - x i_1‖ ^ 2)⁻¹ * ↑p x ^ 2) (ps (kE 1) * (76 * KE q))
  let K (x) := 1/2*∑ i,∑ k,q i k x^2
  have R (s c a b) : IB (fun x => s*(K x+PO a b x*p x^2+c*p x^2)) (s*(1/2*KE q+(∫ x,PO a b x*p x^2)+c)) :=
    ⟨De.int (by unfold K; fun_prop),by simp (disch:=fun_prop) only [K,integral_const_mul,iadd,isum,←ipn,n,KE,mul_one,le_refl]⟩
  let f (x) := K x+states.potential x*p x^2
  have E : states.energy p=∫ x,f x := by
    refine congrArg _ (funext fun x => congrArg (·+_) ?_)
    --> x : Fin 19 → Space  ⊢ kinetic states.mass (↑p) x = K x
    have := fun i k => (hq i k).eq dp x
    --> this : ∀ (i : Fin 19) (k : Fin 3), (fderiv ℝ (↑p) x) (eN i k) = ↑(q i k) x
    simp only [eN,e3] at this; simp only [kinetic,this,show states.mass=fun _ => 1 from rfl,←sum_div,K]; /-> this : ∀ (i : Fin 19) (k : Fin 3), (fderiv ℝ (↑p) x) (Pi.single i (EuclideanSpace.single k 1)) = ↑(q i k) x  ⊢ (∑ i, ∑ i_1, ↑(q i i_1) x ^ 2) / (2 * 1) = 1 / 2 * ∑ i, ∑ k, ↑(q i k) x ^ 2 -/ ring
  have L := (R (-1) (enn 0-361*kC 0) 2 0).add A
  --> L : IB (fun x => -1 * (K x + PO 2 0 x * ↑p x ^ 2 + (enn 0 - 361 * kC 0) * ↑p x ^ 2) + ps (kE 0) * ∑ i, ∑ i_1 ∈ range 5, zq i_1 * ((‖x i - RN i_1‖ ^ 2)⁻¹ * ↑p x ^ 2)) (-1 * ((1 / 2 * KE q + ∫ (x : Cf), PO 2 0 x * ↑p x ^ 2) + (enn 0 - 361 * kC 0)) + ps (kE 0) * ∑ i, ∑ i_1 ∈ range 5, zq i_1 * (4 * ∑ k, ⟪q i k, q i k⟫))
  have U := (R 1 (enn 0+171*kC 1) 1 3).add B
  --> U : IB (fun x => 1 * (K x + PO 1 3 x * ↑p x ^ 2 + (enn 0 + 171 * kC 1) * ↑p x ^ 2) + ps (kE 1) * ∑ i, ∑ i_1 < i, (‖x i - x i_1‖ ^ 2)⁻¹ * ↑p x ^ 2) (1 * ((1 / 2 * KE q + ∫ (x : Cf), PO 1 3 x * ↑p x ^ 2) + (enn 0 + 171 * kC 1)) + ps (kE 1) * (76 * KE q))
  have sand {g h c d} (L : IB g c) (U : IB h d) (a : ∀ᵐ x,-g x≤f x ∧ f x≤h x) : -c≤∫ x,f x ∧ ∫ x,f x≤d := by
    have mf : Measurable f := by
      have := p.co; have : Continuous K := (show De K by unfold K; fun_prop).1
      simp only [f,pot]; /-> ⊢ Measurable fun x => K x + (∑ i, (∑ j < i, 1 / ‖x i - x j‖ - ∑ n ∈ range 5, zq n * (1 / ‖x i - RN n‖)) + enn 0) * ↑p x ^ 2 -/ fun_prop
    have i := integrable_of_le_of_le mf.aestronglyMeasurable (a.mono fun _ h => h.1) (a.mono fun _ h => h.2) L.1.neg U.1
    --> i : Integrable f volume
    refine ⟨le_trans ?_ (integral_mono_ae L.1.neg i (a.mono fun _ h => h.1)),(integral_mono_ae i U.1 (a.mono fun _ h => h.2)).trans U.2⟩
    --> ⊢ -c ≤ ∫ (x : Cf), (-g) x
    simpa [integral_neg] using L.2
  have := sand L U (by
    --> ⊢ ∀ᵐ (x : Cf), -(-1 * (K x + PO 2 0 x * ↑p x ^ 2 + (enn 0 - 361 * kC 0) * ↑p x ^ 2) + ps (kE 0) * ∑ i, ∑ i_1 ∈ range 5, zq i_1 * ((‖x i - RN i_1‖ ^ 2)⁻¹ * ↑p x ^ 2)) ≤ f x ∧ f x ≤ 1 * (K x + PO 1 3 x * ↑p x ^ 2 + (enn 0 + 171 * kC 1) * ↑p x ^ 2) + ps (kE 1) * ∑ i, ∑ i_1 < i, (‖x i - x i_1‖ ^ 2)⁻¹ * ↑p x ^ 2
    filter_upwards [ae_all_iff.2 fun i => ae_all_iff.2 fun n => ae1 i (RN n),ae_all_iff.2 fun i : Fin 19 => (Filter.eventually_all_finset (Iio i)).2 fun j h => ae2 (mem_Iio.1 h).ne] with x a b
    --> x : Cf;  a : ∀ (i : Fin 19) (i_1 : ℕ), x i - RN i_1 ≠ 0
    --> b : ∀ (i i_1 : Fin 19), i_1 ∈ Iio i → x i - x i_1 ≠ 0
    have l := sum_le_sum fun i (_ : i∈univ) => sub_le_sub (sum_le_sum fun j h => klo F 0 (by omega) (norm_pos_iff.2 (b i j h))) (sle (n:=5) fun n _ => mul_le_mul_of_nonneg_left (kup F 0 (by omega) (norm_pos_iff.2 (a i n))) (zqp n))
    --> l : ∑ i, (∑ i_1 < i, ks (0 + 2) (‖x i - x i_1‖ ^ 2) - ∑ i_1 ∈ range 5, zq i_1 * (kC 0 + ks 0 (‖x i - RN i_1‖ ^ 2) + ps (kE 0) * (‖x i - RN i_1‖ ^ 2)⁻¹)) ≤ ∑ i, (∑ i_1 < i, 1 / ‖x i - x i_1‖ - ∑ i_1 ∈ range 5, zq i_1 * (1 / ‖x i - RN i_1‖))
    have u := sum_le_sum fun i (_ : i∈univ) => sub_le_sub (sum_le_sum fun j h => kup F 1 (by omega) (norm_pos_iff.2 (b i j h))) (sle (n:=5) fun n _ => mul_le_mul_of_nonneg_left (klo F 1 (by omega) (norm_pos_iff.2 (a i n))) (zqp n))
    --> u : ∑ i, (∑ i_1 < i, 1 / ‖x i - x i_1‖ - ∑ i_1 ∈ range 5, zq i_1 * (1 / ‖x i - RN i_1‖)) ≤ ∑ i, (∑ i_1 < i, (kC 1 + ks 1 (‖x i - x i_1‖ ^ 2) + ps (kE 1) * (‖x i - x i_1‖ ^ 2)⁻¹) - ∑ i_1 ∈ range 5, zq i_1 * ks (1 + 2) (‖x i - RN i_1‖ ^ 2))
    have s : ∑ i : Fin 19,(i.val:ℝ)=171 := by norm_cast
    simp only [f,pot,PO,NU,mul_add,←mul_assoc,sum_add_distrib,sum_sub_distrib,sum_const,Fin.card_Iio,card_fin,nsmul_eq_mul,←sum_mul,zqs,s,Nat.reduceAdd,Nat.cast_ofNat,mul_comm (ps _)] at l u ⊢
    --> l : ∑ x_1, ∑ x_2 < x_1, ks 2 (‖x x_1 - x x_2‖ ^ 2) - (19 * 19 * kC 0 + ∑ x_1, ∑ x_2 ∈ range 5, zq x_2 * ks 0 (‖x x_1 - RN x_2‖ ^ 2) + (∑ i, ∑ i_1 ∈ range 5, zq i_1 * (‖x i - RN i_1‖ ^ 2)⁻¹) * ps (kE 0)) ≤ ∑ x_1, ∑ i < x_1, 1 / ‖x x_1 - x i‖ - ∑ x_1, ∑ i ∈ range 5, zq i * (1 / ‖x x_1 - RN i‖)
    --> u : ∑ x_1, ∑ i < x_1, 1 / ‖x x_1 - x i‖ - ∑ x_1, ∑ i ∈ range 5, zq i * (1 / ‖x x_1 - RN i‖) ≤ 171 * kC 1 + ∑ x_1, ∑ x_2 < x_1, ks 1 (‖x x_1 - x x_2‖ ^ 2) + (∑ i, ∑ i_1 < i, (‖x i - x i_1‖ ^ 2)⁻¹) * ps (kE 1) - ∑ x_1, ∑ x_2 ∈ range 5, zq x_2 * ks 3 (‖x x_1 - RN x_2‖ ^ 2)
    --> ⊢ (long)
    constructor <;> linarith [mul_le_mul_of_nonneg_right l (sq_nonneg (p x)),mul_le_mul_of_nonneg_right u (sq_nonneg (p x))])
  --> this : -(-1 * ((1 / 2 * KE q + ∫ (x : Cf), PO 2 0 x * ↑p x ^ 2) + (enn 0 - 361 * kC 0)) + ps (kE 0) * ∑ i, ∑ i_1 ∈ range 5, zq i_1 * (4 * ∑ k, ⟪q i k, q i k⟫)) ≤ ∫ (x : Cf), f x ∧ ∫ (x : Cf), f x ≤ 1 * ((1 / 2 * KE q + ∫ (x : Cf), PO 1 3 x * ↑p x ^ 2) + (enn 0 + 171 * kC 1)) + ps (kE 1) * (76 * KE q)
  simp only [←sum_mul,zqs,←mul_sum] at this; simp only [E,KE] at this ⊢; constructor <;> linarith [this.1,this.2]
lemma LB (F : Facts) {f} (h : states.IsState f) : low 0 ≤ states.energy f := by
  obtain ⟨c,s,⟨a,_⟩,n⟩ := h
  --> c : ContDiff ℝ (↑⊤) f;  s : HasCompactSupport f;  n : ∫ (x : Fin 19 → Space), f x ^ 2 = 1
  --> a : (molecule 19 10 nuclei).Allowed f;  right✝ : PureSpin 10 f ∧ HasAxialMomentum 2 f
  let p : HN := hmk f (De.cs c.continuous s)
  let q (i k) : HN := hmk (fun x => fderiv ℝ f x (eN i k)) (De.cs ((c.continuous_fderiv (by simp)).clm_apply continuous_const) (s.fderiv_apply ℝ _))
  have d : Differentiable ℝ p := c.differentiable (by simp)
  have S : St p := ⟨fun i hi j hj e => a i j e (by simp [up] at hi hj; omega),fun i hi j hj e => a i j e (by simp [up] at hi hj; omega),by rw [ipn]; /-> ⊢ ∫ (x : Cf), ↑p x ^ 2 = 1 -/ exact n⟩
  exact (lower F S d q fun i k => Dv.of d _).trans (both F S.n d q fun i k => Dv.of d _).1
end

noncomputable section
open MeasureTheory Finset Real Numerics
open scoped RealInnerProductSpace
attribute [-simp] inner_self_eq_norm_sq_to_K
abbrev Pm := Equiv.Perm (Fin 19)
def spn (i : Fin 19) := i.val/10
lemma exG : ∃ G : Finset Pm,∀ s,s∈G ↔ ∀ i,spn (s i)=spn i := Set.Finite.exists_finset (Set.toFinite {s : Pm|∀ i,spn (s i)=spn i})
def SG := exG.choose
lemma mSG {s} : s∈SG ↔ ∀ i,spn (s i)=spn i := exG.choose_spec s
def sgn (s : Pm) : ℝ := ((Equiv.Perm.sign s:ℤ):ℝ)
lemma sgn2 (s) : sgn s*sgn s=1 := by rcases Int.units_eq_one_or (Equiv.Perm.sign s) with h|h <;> simp [sgn,h]
def SS (f : Pm → ℝ) := ∑ s∈SG,sgn s*f s
lemma SS2 (f g : Pm → ℝ) : SS f*SS g=SS fun s => SS fun t => f s*g t := by
  rw [SS,SS,sum_mul_sum]; simp only [SS,mul_sum]; /-> ⊢ ∑ i ∈ SG, ∑ j ∈ SG, sgn i * f i * (sgn j * g j) = ∑ x ∈ SG, ∑ i ∈ SG, sgn x * (sgn i * (f x * g i)) -/ exact sum_congr rfl fun _ _ => sum_congr rfl fun _ _ => by ring
lemma SSm (c) (f : Pm → ℝ) : c*SS f=SS fun s => c*f s := by simp only [SS,mul_sum,mul_left_comm]
@[fun_prop] lemma SSd {f : Cf → Pm → ℝ} (h : ∀ s,De fun x => f x s) : De fun x => SS (f x) := De.sum _ fun s => De.mul (Mo.const _) (h s)
lemma SSi {f : Cf → Pm → ℝ} (h : ∀ s,De fun x => f x s) : ∫ x,SS (f x)=SS fun s => ∫ x,f x s := by
  unfold SS; rw [isum _ fun s => De.mul (Mo.const _) (h s)]; /-> ⊢ ∑ i ∈ SG, ∫ (x : Cf), sgn i * f x i = ∑ s ∈ SG, sgn s * (fun s => ∫ (x : Cf), f x s) s -/ simp only [integral_const_mul]
lemma SSii {f : Cf → Pm → Pm → ℝ} (h : ∀ s t,De fun x => f x s t) : ∫ x,SS (fun s => SS (f x s))=SS fun s => SS fun t => ∫ x,f x s t := by
  rw [SSi fun s => SSd (h s)]; /-> ⊢ (SS fun s => ∫ (x : Cf), SS (f x s)) = SS fun s => SS fun t => ∫ (x : Cf), f x s t -/ exact congrArg _ (funext fun s => SSi (h s))
lemma two {s t : Pm} {i j} (h : ∀ k,k≠i → k≠j → t k=s k) : t=s ∨ t=s*Equiv.swap i j := by
  obtain ⟨a,A⟩ := s.surjective (t i); obtain ⟨b,B⟩ := s.surjective (t j)
  --> a : Fin 19;  A : s a = t i;  b : Fin 19;  B : s b = t j
  have q := @t.injective
  --> q : Function.Injective ⇑t
  have a1 : a=i∨a=j := by have := h a; have := @q a i; /-> this✝ : a ≠ i → a ≠ j → t a = s a;  this : t a = t i → a = i -/ grind
  have b1 : b=i∨b=j := by have := h b; have := @q b j; /-> this✝ : b ≠ i → b ≠ j → t b = s b;  this : t b = t j → b = j -/ grind
  have := @q i j
  --> this : t i = t j → i = j
  rcases a1 with e|e
  --> e : a = i
  · left; refine Equiv.ext fun k => ?_; have := h k; /-> k : Fin 19;  this : k ≠ i → k ≠ j → t k = s k  ⊢ t k = s k -/ grind
  --> e : a = j
  · right; refine Equiv.ext fun k => ?_; have := h k; simp only [Equiv.Perm.mul_apply,Equiv.swap_apply_def]; /-> k : Fin 19;  this : k ≠ i → k ≠ j → t k = s k  ⊢ t k = s (if k = i then j else if k = j then i else k) -/ grind
def PX (i j : Fin 19) (f : Fin 19 → ℝ) := ∏ k,if k=i∨k=j then 1 else f k
lemma PXs (s : Pm) (i j f) : PX i j (fun k => f (s k))=PX (s i) (s j) f := Fintype.prod_equiv s _ _ fun k => by simp
section
variable (O : Fin 19 → Fin 19 → ℝ) (ho : ∀ a b,spn a=spn b → a≠b → O a b=0)
include ho
lemma PX0 {s t i j} (a : s∈SG) (b : t∈SG) (c : t≠s) (d : t≠s*Equiv.swap i j) : PX i j (fun k => O (s k) (t k))=0 := by
  by_contra h; refine (two (i:=i) (j:=j) fun k u v => ?_).elim c d
  --> h : ¬(PX i j fun k => O (s k) (t k)) = 0;  k : Fin 19;  u : k ≠ i;  v : k ≠ j  ⊢ t k = s k
  by_contra e; /-> e : ¬t k = s k  ⊢ False -/ exact h (prod_eq_zero (mem_univ k) (by rw [if_neg (by tauto)]; /-> ⊢ (fun k => O (s k) (t k)) k = 0 -/ exact ho _ _ (by rw [mSG.1 a,mSG.1 b]) (Ne.symm e)))
lemma SC0 (T : Fin 19 → Fin 19 → ℝ) (i) : SS (fun s => SS fun t => T (s i) (t i)*PX i i fun k => O (s k) (t k))=∑ s∈SG,T (s i) (s i)*PX (s i) (s i) fun k => O k k := by
  refine sum_congr rfl fun s a => ?_
  --> s : Pm;  a : s ∈ SG  ⊢ sgn s * (fun s => …) s = …
  simp only [SS]; rw [sum_eq_single_of_mem s a,←mul_assoc,sgn2,one_mul,←PXs]
  --> ⊢ ∀ b ∈ SG, b ≠ s → sgn b * (T (s i) (b i) * PX i i fun k => O (s k) (b k)) = 0
  intro t b c; rw [PX0 O ho a b c (by rwa [Equiv.swap_self,Equiv.Perm.mul_refl])]; /-> t : Pm;  b : t ∈ SG;  c : t ≠ s  ⊢ sgn t * (T (s i) (t i) * 0) = 0 -/ simp
lemma SC1 (T : Fin 19 → Fin 19 → ℝ) : ∑ i,SS (fun s => SS fun t => T (s i) (t i)*PX i i fun k => O (s k) (t k))=SG.card*∑ i,T i i*PX i i fun k => O k k := by
  simp only [SC0 O ho T]; rw [sum_comm,←nsmul_eq_mul,←sum_const]
  --> ⊢ (∑ y ∈ SG, ∑ x, T (y x) (y x) * PX (y x) (y x) fun k => O k k) = ∑ _x ∈ SG, ∑ i, T i i * PX i i fun k => O k k
  exact sum_congr rfl fun s _ => Fintype.sum_equiv s _ _ fun _ => rfl
lemma SC2 (T : Fin 19 → Fin 19 → Fin 19 → Fin 19 → ℝ) : ∑ i,∑ j,(if i=j then 0 else SS (fun s => SS fun t => T (s i) (t i) (s j) (t j)*PX i j fun k => O (s k) (t k)))=SG.card*∑ i,∑ j,if i=j then 0 else (T i i j j-if spn i=spn j then T i j j i else 0)*PX i j fun k => O k k := by
  let f (i j) := if i=j then 0 else (T i i j j-if spn i=spn j then T i j j i else 0)*PX i j fun k => O k k
  trans ∑ i,∑ s∈SG,∑ j,f (s i) (s j); swap
  --> ⊢ ∑ i, ∑ s ∈ SG, ∑ j, f (s i) (s j) = …
  · rw [sum_comm,←nsmul_eq_mul,←sum_const]
    --> ⊢ ∑ y ∈ SG, ∑ x, ∑ j, f (y x) (y j) = ∑ _x ∈ SG, …
    exact sum_congr rfl fun s _ => Fintype.sum_equiv s _ _ fun _ => Fintype.sum_equiv s _ _ fun _ => rfl
  --> ⊢ … = ∑ i, ∑ s ∈ SG, ∑ j, f (s i) (s j)
  refine sum_congr rfl fun i _ => ?_; rw [sum_comm]; refine sum_congr rfl fun j _ => ?_
  --> i : Fin 19;  x✝¹ : i ∈ univ;  j : Fin 19;  x✝ : j ∈ univ
  --> ⊢ (if i = j then 0 else …) = ∑ x ∈ SG, f (x i) (x j)
  by_cases e : i=j; /-> e : i = j -/ · simp [f,e]
  --> e : ¬i = j
  rw [if_neg e]; refine sum_congr rfl fun s a => ?_
  --> s : Pm;  a : s ∈ SG
  --> ⊢ sgn s * (fun s => SS fun t => T (s i) (t i) (s j) (t j) * PX i j fun k => O (s k) (t k)) s = f (s i) (s j)
  have m : s*Equiv.swap i j∈SG ↔ spn i=spn j := by
    simp only [mSG,Equiv.Perm.mul_apply,mSG.1 a,Equiv.swap_apply_def]; /-> ⊢ (∀ (i_1 : Fin 19), spn (if i_1 = i then j else if i_1 = j then i else i_1) = spn i_1) ↔ spn i = spn j -/ exact ⟨fun h => by simpa using (h i).symm,by grind⟩
  have n : s*Equiv.swap i j≠s := by simpa using e
  have g : sgn (s*Equiv.swap i j)= -sgn s := by simp [sgn,e]
  simp only [SS]
  --> ⊢ sgn s * ∑ x ∈ SG, sgn x * (T (s i) (x i) (s j) (x j) * PX i j fun k => O (s k) (x k)) = f (s i) (s j)
  rw [sum_congr rfl (g:=fun t => ((if t=s then T (s i) (s i) (s j) (s j) else 0)-(if t=s*Equiv.swap i j then T (s i) (s j) (s j) (s i) else 0))*(sgn s*PX i j fun k => O (s k) (s k)))]
  --> ⊢ sgn s * ∑ t ∈ SG, ((if t = s then T (s i) (s i) (s j) (s j) else 0) - if t = s * Equiv.swap i j then T (s i) (s j) (s j) (s i) else 0) * (sgn s * PX i j fun k => O (s k) (s k)) = f (s i) (s j)
  · simp only [←sum_mul,sum_sub_distrib,sum_ite_eq',a,m,if_true,f,s.injective.eq_iff,e,if_false,mSG.1 a,←PXs]
    --> ⊢ sgn s * ((T (s i) (s i) (s j) (s j) - if spn i = spn j then T (s i) (s j) (s j) (s i) else 0) * …) = (T (s i) (s i) (s j) (s j) - if spn i = spn j then T (s i) (s j) (s j) (s i) else 0) * PX i j fun k => O (s k) (s k)
    rw [mul_left_comm,←mul_assoc (sgn s),sgn2,one_mul]
  --> ⊢ ∀ x ∈ SG, … = ((if x = s then T (s i) (s i) (s j) (s j) else 0) - if x = s * Equiv.swap i j then T (s i) (s j) (s j) (s i) else 0) * (sgn s * PX i j fun k => O (s k) (s k))
  intro t b
  --> t : Pm;  b : t ∈ SG
  --> ⊢ sgn t * (T (s i) (t i) (s j) (t j) * PX i j fun k => O (s k) (t k)) = ((if t = s then T (s i) (s i) (s j) (s j) else 0) - if t = s * Equiv.swap i j then T (s i) (s j) (s j) (s i) else 0) * …
  by_cases c : t=s; /-> c : t = s -/ · rw [c,if_pos rfl,if_neg n.symm]; /-> ⊢ sgn s * (T (s i) (s i) (s j) (s j) * PX i j fun k => O (s k) (s k)) = (T (s i) (s i) (s j) (s j) - 0) * … -/ ring
  --> c : ¬t = s
  by_cases d : t=s*Equiv.swap i j
  --> d : t = s * Equiv.swap i j
  · have : PX i j (fun k => O (s k) (t k))=PX i j fun k => O (s k) (s k) := prod_congr rfl fun k _ => by
      --> k : Fin 19;  x✝ : k ∈ univ
      --> ⊢ (if k = i ∨ k = j then 1 else (fun k => O (s k) (t k)) k) = if k = i ∨ k = j then 1 else (fun k => O (s k) (s k)) k
      simp only [d,Equiv.Perm.mul_apply,Equiv.swap_apply_def]; /-> ⊢ (if k = i ∨ k = j then 1 else O (s k) (s (if k = i then j else if k = j then i else k))) = if k = i ∨ k = j then 1 else O (s k) (s k) -/ split_ifs <;> tauto
    rw [this,if_neg c,if_pos d,d,g]; simp; /-> ⊢ sgn s * (T (s i) (s j) (s j) (s i) * PX i j fun k => O (s k) (s k)) = T (s i) (s j) (s j) (s i) * … -/ ring
  --> d : ¬t = s * Equiv.swap i j
  · rw [PX0 O ho a b c d]; /-> ⊢ sgn t * (T (s i) (t i) (s j) (t j) * 0) = … -/ simp [c,d]
end
lemma prd {f : Fin 19 → Space → ℝ} (h : ∀ i,De (f i)) : De fun x : Cf => ∏ i,f i (x i) := by
  refine ⟨continuous_finset_prod _ fun i _ => (h i).1.comp (continuous_apply i),fun n p => ?_⟩
  --> n : ℝ;  p : 0 ≤ n  ⊢ ∃ C, 0 ≤ C ∧ ∀ (x : Cf), |(fun x => ∏ i, f i (x i)) x| ≤ C * rexp (-n * ‖x‖)
  choose C a b using fun i => (h i).2 n p
  --> C : Fin 19 → ℝ;  a : ∀ (i : Fin 19), 0 ≤ C i
  --> b : ∀ (i : Fin 19) (x : Space), |f i x| ≤ C i * rexp (-n * ‖x‖)
  have c : 0 ≤ ∏ i,C i := prod_nonneg fun i _ => a i
  refine ⟨_,c,fun x => ?_⟩
  --> x : Cf  ⊢ |(fun x => ∏ i, f i (x i)) x| ≤ (∏ i, C i) * rexp (-n * ‖x‖)
  rw [abs_prod]; refine (prod_le_prod (fun _ _ => abs_nonneg _) fun i _ => b i _).trans ?_
  --> ⊢ ∏ i, C i * rexp (-n * ‖x i‖) ≤ (∏ i, C i) * rexp (-n * ‖x‖)
  rw [prod_mul_distrib,←exp_sum,←mul_sum]
  --> ⊢ (∏ x, C x) * rexp (-n * ∑ i, ‖x i‖) ≤ (∏ i, C i) * rexp (-n * ‖x‖)
  have : ‖x‖ ≤ ∑ i,‖x i‖ := (pi_norm_le_iff_of_nonneg (by positivity)).2 fun i => single_le_sum (f:=fun i => ‖x i‖) (fun _ _ => norm_nonneg _) (mem_univ i)
  exact mul_le_mul_of_nonneg_left (exp_le_exp.2 (by nlinarith)) c
def SL (u : Fin 19 → Fin 19 → H1) : HN := hmk (fun x => SS fun s => ∏ i,u i (s i) (x i)) (SSd fun s => prd fun i => HH.de (u i (s i)))
lemma SLa (u x) : SL u x=SS fun s => ∏ i,u i (s i) (x i) := rfl
lemma PX1 (i) (f : Fin 19 → ℝ) : ∏ k,f k=f i*PX i i f := by
  rw [PX,Fin.prod_univ_succAbove _ i,Fin.prod_univ_succAbove _ i]; /-> ⊢ f i * ∏ i_1, f (i.succAbove i_1) = f i * ((if i = i ∨ i = i then 1 else f i) * ∏ i_1, if i.succAbove i_1 = i ∨ i.succAbove i_1 = i then 1 else f (i.succAbove i_1)) -/ simp
lemma SLL (u v) (i) : ⟪SL u,SL v⟫=SS fun s => SS fun t => ⟪u i (s i),v i (t i)⟫*PX i i fun k => ⟪u k (s k),v k (t k)⟫ := by
  rw [ip]; simp only [SLa,SS2,←prod_mul_distrib]
  --> ⊢ (∫ (x : Cf), SS fun s => SS fun t => ∏ x_1, ↑(u x_1 (s x_1)) (x x_1) * ↑(v x_1 (t x_1)) (x x_1)) = …
  rw [SSii fun s t => prd (f:=fun i x => u i (s i) x*v i (t i) x) fun _ => by fun_prop]
  --> ⊢ (SS fun s => SS fun t => ∫ (x : Cf), ∏ i, ↑(u i (s i)) (x i) * ↑(v i (t i)) (x i)) = …
  refine congrArg _ (funext fun s => congrArg _ (funext fun t => ?_))
  --> s t : Pm
  --> ⊢ ∫ (x : Cf), ∏ i, ↑(u i (s i)) (x i) * ↑(v i (t i)) (x i) = ⟪u i (s i), v i (t i)⟫ * PX i i fun k => ⟪u k (s k), v k (t k)⟫
  rw [integral_fintype_prod_volume_eq_prod (fun i x => u i (s i) x*v i (t i) x),PX1 i]; /-> ⊢ ((∫ (x : Space), ↑(u i (s i)) x * ↑(v i (t i)) x) * PX i i fun i => ∫ (x : Space), ↑(u i (s i)) x * ↑(v i (t i)) x) = … -/ simp only [ip]
def WW (g : Space → Space → ℝ) (a b : Space → ℝ) := ∫ y,a y*∫ z,g y z*b z
lemma fub {f : Fin 19 → Space → ℝ} (g : Space → Space → ℝ) {i j} (n : i≠j) (h : Integrable fun x : Cf => g (x i) (x j)*∏ k,f k (x k)) : ∫ x : Cf,g (x i) (x j)*∏ k,f k (x k)=WW g (f i) (f j)*PX i j fun k => ∫ x,f k x := by
  obtain ⟨j,rfl⟩ := Fin.exists_succAbove_eq n.symm
  --> j : Fin 18;  n : i ≠ i.succAbove j
  --> h : Integrable (fun x => g (x i) (x (i.succAbove j)) * ∏ k, f k (x k)) volume
  --> ⊢ ∫ (x : Cf), g (x i) (x (i.succAbove j)) * ∏ k, f k (x k) = WW g (f i) (f (i.succAbove j)) * PX i (i.succAbove j) fun k => ∫ (x : Space), f k x
  have m := (volume_preserving_piFinSuccAbove (fun _ : Fin 19 => Space) i).symm
  --> m : MeasurePreserving (⇑(MeasurableEquiv.piFinSuccAbove (fun x => Space) i).symm) volume volume
  rw [←m.integral_comp']
  --> ⊢ ∫ (x : Space × (Fin 18 → Space)), g ((MeasurableEquiv.piFinSuccAbove (fun x => Space) i).symm x i) ((MeasurableEquiv.piFinSuccAbove (fun x => Space) i).symm x (i.succAbove j)) * ∏ k, f k ((MeasurableEquiv.piFinSuccAbove (fun x => Space) i).symm x k) ∂volume = …
  refine (integral_prod _ ((m.integrable_comp_emb (MeasurableEquiv.measurableEmbedding _)).2 h)).trans ?_
  --> ⊢ ∫ (x : Space) (y : Fin 18 → Space), ((fun x => g (x i) (x (i.succAbove j)) * ∏ k, f k (x k)) ∘ ⇑…) (x, y) = …
  rw [WW,←integral_mul_const]; congr 1; ext y
  --> y : Space
  --> ⊢ ∫ (y_1 : Fin 18 → Space), … (y, y_1) = (f i y * ∫ (z : Space), g y z * f (i.succAbove j) z) * …
  have e (z : Fin 18 → Space) : (MeasurableEquiv.piFinSuccAbove (fun _ : Fin 19 => Space) i).symm (y,z)=Fin.insertNth i y z := rfl
  --> e : ∀ (z : Fin 18 → Space), (MeasurableEquiv.piFinSuccAbove (fun x => Space) i).symm (y, z) = i.insertNth y z
  simp only [Function.comp,e,PX,Fin.prod_univ_succAbove _ i,Fin.insertNth_apply_same,Fin.insertNth_apply_succAbove]
  --> ⊢ ∫ (y_1 : Fin 18 → Space), g y (y_1 j) * (f i y * ∏ x, f (i.succAbove x) (y_1 x)) = … * ((if True ∨ i = i.succAbove j then 1 else ∫ (x : Space), f i x) * ∏ i_1, if i.succAbove i_1 = i ∨ i.succAbove i_1 = i.succAbove j then 1 else ∫ (x : Space), f (i.succAbove i_1) x)
  have k (z : Fin 18 → Space) : g y (z j)*(f i y*∏ k,f (i.succAbove k) (z k))=f i y*∏ k,(if k=j then g y (z k) else 1)*f (i.succAbove k) (z k) := by
    rw [prod_mul_distrib,prod_ite_eq',if_pos (mem_univ _)]; /-> ⊢ g y (z j) * (f i y * ∏ k, f (i.succAbove k) (z k)) = f i y * (g y (z j) * ∏ x, f (i.succAbove x) (z x)) -/ ring
  simp only [k]; rw [integral_const_mul,integral_fintype_prod_volume_eq_prod (fun k z => (if k=j then g y z else 1)*f (i.succAbove k) z)]
  --> ⊢ f i y * ∏ i_1, ∫ (x : Space), (if i_1 = j then g y x else 1) * f (i.succAbove i_1) x = …
  simp [Fin.prod_univ_succAbove _ j,mul_assoc]
def S0 (u : Fin 19 → H1) := SL fun _ => u
def S1 (u w : Fin 19 → H1) (i) := SL fun k => if k=i then w else u
section
variable {u v : Fin 19 → H1} (ho : ∀ a b,spn a=spn b → a≠b → ⟪u a,v b⟫=0)
include ho
lemma SN : ⟪S0 u,S0 v⟫=SG.card*∏ a,⟪u a,v a⟫ := by
  rw [S0,S0,SLL _ _ 0,SC0 (fun a b => ⟪u a,v b⟫) ho (fun a b => ⟪u a,v b⟫),←nsmul_eq_mul,←sum_const]
  --> ⊢ (∑ s ∈ SG, ⟪u (s 0), v (s 0)⟫ * PX (s 0) (s 0) fun k => ⟪u k, v k⟫) = ∑ _x ∈ SG, ∏ a, ⟪u a, v a⟫
  exact sum_congr rfl fun s _ => (PX1 (s 0) fun a => ⟪u a,v a⟫).symm
lemma SKi (w z) : ∑ i,⟪S1 u w i,S1 v z i⟫=SG.card*∑ a,⟪w a,z a⟫*PX a a fun k => ⟪u k,v k⟫ := by
  rw [←SC1 (fun a b => ⟪u a,v b⟫) ho (fun a b => ⟪w a,z b⟫)]; refine sum_congr rfl fun i _ => ?_
  --> i : Fin 19;  x✝ : i ∈ univ
  --> ⊢ ⟪S1 u w i, S1 v z i⟫ = SS fun s => SS fun t => ⟪w (s i), z (t i)⟫ * PX i i fun k => ⟪u (s k), v (t k)⟫
  rw [S1,S1,SLL _ _ i]; refine congrArg _ (funext fun s => congrArg _ (funext fun t => congrArg₂ _ (by simp) (prod_congr rfl fun k _ => ?_)))
  --> s t : Pm;  k : Fin 19;  x✝ : k ∈ univ
  --> ⊢ (if k = i ∨ k = i then 1 else (fun k => ⟪(if k = i then w else u) (s k), (if k = i then z else v) (t k)⟫) k) = if k = i ∨ k = i then 1 else (fun k => ⟪u (s k), v (t k)⟫) k
  by_cases h : k=i <;> simp [h]
lemma SV (f : Space → ℝ) (m : Mo f) : ∑ i,∫ x,f (x i)*(S0 u x*S0 v x)=SG.card*∑ a,(∫ x,f x*u a x*v a x)*PX a a fun k => ⟪u k,v k⟫ := by
  refine Eq.trans (sum_congr rfl fun i _ => ?_) ((SKi ho (fun a => mu f m (u a)) v).trans (by simp only [ip,mu_ap]))
  --> i : Fin 19;  x✝ : i ∈ univ
  --> ⊢ ∫ (x : Cf), f (x i) * (↑(S0 u) x * ↑(S0 v) x) = ⟪S1 u (fun a => (mu f m) (u a)) i, S1 v v i⟫
  rw [ip]; refine congrArg _ (funext fun x => ?_); rw [←mul_assoc]; refine congrArg₂ _ ?_ (by simp only [S0,S1,ite_self])
  --> x : Cf  ⊢ f (x i) * ↑(S0 u) x = ↑(S1 u (fun a => (mu f m) (u a)) i) x
  simp only [S0,S1,SLa,SSm]; refine congrArg _ (funext fun s => ?_); /-> s : Pm  ⊢ f (x i) * ∏ i, ↑(u (s i)) (x i) = ∏ i_1, ↑((if i_1 = i then fun a => (mu f m) (u a) else u) (s i_1)) (x i_1) -/ simp [Fin.prod_univ_succAbove _ i,mu_ap,mul_assoc]
lemma SW (g : Space → Space → ℝ) (m : ∀ i j,Mo fun x : Cf => g (x i) (x j)) : ∑ i,∑ j,(if i=j then 0 else ∫ x,g (x i) (x j)*(S0 u x*S0 v x))=SG.card*∑ i,∑ j,if i=j then 0 else (WW g (fun x => u i x*v i x) (fun x => u j x*v j x)-if spn i=spn j then WW g (fun x => u i x*v j x) (fun x => u j x*v i x) else 0)*PX i j fun k => ⟪u k,v k⟫ := by
  rw [←SC2 (fun a b => ⟪u a,v b⟫) ho (fun a b c d => WW g (fun x => u a x*v b x) (fun x => u c x*v d x))]
  --> ⊢ … = ∑ i, ∑ j, if i = j then 0 else SS fun s => SS fun t => (WW g (fun x => ↑(u (s i)) x * ↑(v (t i)) x) fun x => ↑(u (s j)) x * ↑(v (t j)) x) * PX i j fun k => ⟪u (s k), v (t k)⟫
  refine sum_congr rfl fun i _ => sum_congr rfl fun j _ => ite_congr rfl (fun _ => rfl) fun n => ?_
  --> i : Fin 19;  x✝¹ : i ∈ univ;  j : Fin 19;  x✝ : j ∈ univ;  n : ¬i = j
  --> ⊢ ∫ (x : Cf), g (x i) (x j) * (↑(S0 u) x * ↑(S0 v) x) = SS fun s => SS fun t => (WW g (fun x => ↑(u (s i)) x * ↑(v (t i)) x) fun x => ↑(u (s j)) x * ↑(v (t j)) x) * PX i j fun k => ⟪u (s k), v (t k)⟫
  have d (s t : Pm) := De.mul (m i j) (prd (f:=fun i x => u (s i) x*v (t i) x) fun _ => by fun_prop)
  --> d : ∀ (s t : Pm), De fun x => g (x i) (x j) * ∏ i, ↑(u (s i)) (x i) * ↑(v (t i)) (x i)
  simp only [S0,SLa,SS2,←prod_mul_distrib]; simp only [SSm]; rw [SSii d]; simp only [ip]
  --> ⊢ (SS fun s => SS fun t => ∫ (x : Cf), g (x i) (x j) * ∏ i, ↑(u (s i)) (x i) * ↑(v (t i)) (x i)) = SS fun s => SS fun t => … * PX i j fun k => ∫ (x : Space), ↑(u (s k)) x * ↑(v (t k)) x
  exact congrArg _ (funext fun s => congrArg _ (funext fun t => fub (f:=fun i x => u (s i) x*v (t i) x) g n (d s t).int))
end
lemma SD {u w : Fin 19 → H1} {k} (h : ∀ a,Dv (e3 k) (u a) (w a)) (i) : Dv (eN i k) (S0 u) (S1 u w i) := by
  intro x; simp only [S0,S1,SLa,SS]; refine HasDerivAt.fun_sum fun s _ => HasDerivAt.const_mul _ ?_
  --> x : Cf;  s : Pm;  x✝ : s ∈ SG
  --> ⊢ HasDerivAt (fun t => ∏ i_1, ↑(u (s i_1)) ((x + t • eN i k) i_1)) (∏ i_1, ↑((if i_1 = i then w else u) (s i_1)) (x i_1)) 0
  simp [Fin.prod_univ_succAbove _ i,eN]; /-> ⊢ HasDerivAt (fun t => ↑(u (s i)) (x i + t • e3 k) * ∏ x_1, ↑(u (s (i.succAbove x_1))) (x (i.succAbove x_1))) (↑(w (s i)) (x i) * ∏ x_1, ↑(u (s (i.succAbove x_1))) (x (i.succAbove x_1))) 0 -/ exact (h _ _).mul_const _
def DM (u : Fin 19 → H1) (t : Fin 19 → ℕ) (x : Cf) : Matrix (Fin 19) (Fin 19) ℝ := Matrix.of fun a i => if spn a=t i then u a (x i) else 0
lemma Sdet (u x) : S0 u x=(DM u spn x).det := by
  rw [Matrix.det_apply',S0,SLa,SS]; refine sum_subset_zero_on_sdiff (subset_univ _) (fun s h => ?_) fun s h => ?_
  --> s : Pm;  h : s ∈ univ \ SG  ⊢ ↑↑(Equiv.Perm.sign s) * ∏ i, DM u spn x (s i) i = 0
  · obtain ⟨i,k⟩ := not_forall.1 (mt mSG.2 (mem_sdiff.1 h).2)
    --> i : Fin 19;  k : ¬spn (s i) = spn i
    rw [prod_eq_zero (mem_univ i) (by simp [DM,k]),mul_zero]
  --> s : Pm;  h : s ∈ SG
  --> ⊢ sgn s * ∏ i, ↑(u (s i)) (x i) = ↑↑(Equiv.Perm.sign s) * ∏ i, DM u spn x (s i) i
  · simp [DM,mSG.1 h,sgn]
lemma Ssw (u) (x : Cf) {i j} (n : i≠j) : S0 u (x∘Equiv.swap i j)= -(DM u (spn∘Equiv.swap i j) x).det := by
  rw [Sdet,show DM u spn (x∘Equiv.swap i j)=(DM u (spn∘Equiv.swap i j) x).submatrix id (Equiv.swap i j) by ext a b; simp [DM],Matrix.det_permute']; /-> ⊢ ↑↑(Equiv.Perm.sign (Equiv.swap i j)) * … = -(DM u (spn ∘ ⇑(Equiv.swap i j)) x).det -/ simp [n]
lemma SP (u) : Pauli 10 (S0 u) := by
  intro i j n h x; /-> i j : Fin 19;  n : i ≠ j;  h : ↑i < 10 ↔ ↑j < 10;  x : Fin 19 → Space  ⊢ ↑(S0 u) (x ∘ ⇑(Equiv.swap i j)) = -↑(S0 u) x -/ rw [Ssw u x n,Sdet,show spn∘Equiv.swap i j=spn by ext k; simp only [Function.comp,spn,Equiv.swap_apply_def]; /-> k : Fin 19  ⊢ ↑(if k = i then j else if k = j then i else k) / 10 = ↑k / 10 -/ split_ifs <;> omega]
lemma trc {n} (M L : Matrix (Fin n) (Fin n) ℝ) : ∑ i,(M.updateCol i fun a => (L*M) a i).det=M.det*L.trace := by
  trans (M.adjugate*(L*M)).trace
  --> ⊢ ∑ i, (M.updateCol i fun a => (L * M) a i).det = (M.adjugate * (L * M)).trace
  · simp only [←Matrix.cramer_apply,Matrix.cramer_eq_adjugate_mulVec]; /-> ⊢ ∑ i, M.adjugate.mulVec (fun a => (L * M) a i) i = (M.adjugate * (L * M)).trace -/ rfl
  --> ⊢ (M.adjugate * (L * M)).trace = M.det * L.trace
  · rw [Matrix.trace_mul_comm,mul_assoc,Matrix.mul_adjugate]; /-> ⊢ (L * M.det • 1).trace = M.det * L.trace -/ simp
lemma SF (u : Fin 19 → H1) (h : ∀ a,spn a=1 → u (a-10)=u a) : PureSpin 10 (S0 u) := by
  intro j J x
  --> j : Fin 19;  J : 10 ≤ ↑j;  x : Fin 19 → Space
  --> ⊢ ↑(S0 u) x = ∑ i with ↑i < 10, ↑(S0 u) (x ∘ ⇑(Equiv.swap i j))
  have z : ∀ a,spn a=1 → spn (a-10)=0 := by decide
  have y : ∀ a : Fin 19,a≠a-10 := by decide
  have J1 : spn j=1 := by unfold spn; /-> ⊢ ↑j / 10 = 1 -/ omega
  let t := Function.update spn j 0
  let L : Matrix (Fin 19) (Fin 19) ℝ := Matrix.of fun a b => if b=a-10 then (if spn a=1 then 1 else 0) else 0
  have T := trc (DM u t x) L
  --> T : ∑ i, ((DM u t x).updateCol i fun a => (L * DM u t x) a i).det = (DM u t x).det * L.trace
  rw [show L.trace=0 from sum_eq_zero fun a _ => if_neg (y a),mul_zero] at T
  --> T : ∑ i, ((DM u t x).updateCol i fun a => (L * DM u t x) a i).det = 0
  have m (a i) : (L*DM u t x) a i=if spn a=1∧t i=0 then u a (x i) else 0 := by
    simp only [Matrix.mul_apply,L,Matrix.of_apply,ite_mul,zero_mul,sum_ite_eq',mem_univ,if_true,DM]
    --> ⊢ (if spn a = 1 then 1 * if spn (a - 10) = t i then ↑(u (a - 10)) (x i) else 0 else 0) = …
    by_cases e : spn a=1
    --> e : spn a = 1
    · simp [e,z a e,h a e,eq_comm]; try simp [e,eq_comm]
    --> e : ¬spn a = 1
    · simp [e]
  rw [sum_congr rfl (g:=fun i => (if i=j then S0 u x else 0)-if i.val<10 then S0 u (x∘Equiv.swap i j) else 0)] at T
  --> T : ∑ i, ((if i = j then ↑(S0 u) x else 0) - if ↑i < 10 then ↑(S0 u) (x ∘ ⇑(Equiv.swap i j)) else 0) = 0
  · rw [sum_sub_distrib,sum_ite_eq',if_pos (mem_univ _)] at T; rw [sum_filter]; /-> T : (↑(S0 u) x - ∑ x_1, if ↑x_1 < 10 then ↑(S0 u) (x ∘ ⇑(Equiv.swap x_1 j)) else 0) = 0  ⊢ ↑(S0 u) x = ∑ a, if ↑a < 10 then ↑(S0 u) (x ∘ ⇑(Equiv.swap a j)) else 0 -/ exact sub_eq_zero.1 T
  --> ⊢ ∀ x_1 ∈ univ, ((DM u t x).updateCol x_1 fun a => (L * DM u t x) a x_1).det = (if x_1 = j then ↑(S0 u) x else 0) - if ↑x_1 < 10 then ↑(S0 u) (x ∘ ⇑(Equiv.swap x_1 j)) else 0
  intro i _; simp only [m]; clear T m y z h
  --> i : Fin 19;  a✝ : i ∈ univ
  --> ⊢ ((DM u t x).updateCol i fun a => if spn a = 1 ∧ t i = 0 then ↑(u a) (x i) else 0).det = (if i = j then ↑(S0 u) x else 0) - if ↑i < 10 then ↑(S0 u) (x ∘ ⇑(Equiv.swap i j)) else 0
  by_cases e : i=j
  --> e : i = j
  · rw [if_pos e,if_neg (by omega),sub_zero,Sdet]; refine congrArg _ ?_; ext a b
    --> a b : Fin 19
    --> ⊢ (DM u t x).updateCol i (fun a => if spn a = 1 ∧ t i = 0 then ↑(u a) (x i) else 0) a b = DM u spn x a b
    by_cases c : b=j <;> simp [DM,t,e,c,J1]
  --> e : ¬i = j
  by_cases k : i.val<10
  --> k : ↑i < 10
  · have : spn i=0 := by unfold spn; /-> ⊢ ↑i / 10 = 0 -/ omega
    rw [if_neg e,if_pos k,Ssw u x e,zero_sub,neg_neg]; refine congrArg _ ?_; ext a b
    --> a b : Fin 19  ⊢ (DM u t x).updateCol i (fun a => …) a b = DM u (spn ∘ ⇑(Equiv.swap i j)) x a b
    by_cases c : b=i; /-> c : b = i -/ · simp [DM,t,e,c,this,J1]
    --> c : ¬b = i
    by_cases d : b=j <;> simp [DM,t,c,d,this,Ne.symm e,Equiv.swap_apply_def]
  --> k : ¬↑i < 10
  · have : spn i=1 := by unfold spn; /-> ⊢ ↑i / 10 = 1 -/ omega
    rw [if_neg e,if_neg k,sub_zero]; /-> ⊢ ((DM u t x).updateCol i fun a => if spn a = 1 ∧ t i = 0 then ↑(u a) (x i) else 0).det = 0 -/ exact Matrix.det_eq_zero_of_column_eq_zero i fun a => by simp [t,e,this]
end

noncomputable section
open MeasureTheory Finset Real Numerics
open scoped RealInnerProductSpace
attribute [-simp] inner_self_eq_norm_sq_to_K
def rr (x : Cf) := ∑ i,‖x i‖^2
lemma rrc {n} : ContDiff ℝ n rr := ContDiff.sum fun i _ => (contDiff_apply ℝ Space i).norm_sq ℝ
lemma rrs (x : Cf) (s : Equiv.Perm (Fin 19)) : rr (x∘s)=rr x := Equiv.sum_comp s fun i => ‖x i‖^2
lemma rotn (t x) : ‖rotateAboutZ t x‖^2=‖x‖^2 := by
  simp [EuclideanSpace.norm_sq_eq,Fin.sum_univ_three,rotateAboutZ]; linear_combination (x 0^2+x 1^2)*sin_sq_add_cos_sq t
lemma rrr (x : Cf) (t) : rr (rotateAboutZ t∘x)=rr x := sum_congr rfl fun _ _ => rotn _ _
lemma rrd (i k) : Dv (eN i k) rr (fun x => 2*⟪e3 k,x i⟫) := by
  intro x
  --> x : Cf  ⊢ HasDerivAt (fun t => rr (x + t • eN i k)) ((fun x => 2 * ⟪e3 k, x i⟫) x) 0
  have := ((((hasDerivAt_id (0:ℝ)).smul_const (e3 k)).const_add (x i)).norm_sq)
  --> this : HasDerivAt (fun x_1 => ‖x i + id x_1 • e3 k‖ ^ 2) (2 * ⟪x i + id 0 • e3 k, 1 • e3 k⟫) 0
  simpa [rr,Fin.sum_univ_succAbove _ i,eN,real_inner_comm] using this
abbrev BF := BoundedContinuousFunction ℝ ℝ
def cut (f : BF) (t : ℝ) (u : HN) : HN := mu (fun x => f (t*rr x)) (Mo.bdd (f.continuous.comp (continuous_const.mul (rrc (n:=0)).continuous)) ‖f‖ fun _ => f.norm_coe_le_norm _) u
lemma cuta (f t u x) : cut f t u x=f (t*rr x)*u x := rfl
lemma cutc (f g u v) : Continuous fun t => ⟪cut f t u,cut g t v⟫ := by
  simp only [ip]
  --> ⊢ Continuous fun t => ∫ (x : Cf), ↑(cut f t u) x * ↑(cut g t v) x
  refine continuous_of_dominated (bound:=fun x => ‖f‖*‖g‖*‖u x*v x‖) (fun t => ((HH.de _).1.mul (HH.de _).1).aestronglyMeasurable) (fun t => .of_forall fun x => ?_) ((De.int (f:=fun x => u x*v x) (by fun_prop)).norm.const_mul _) (.of_forall fun x => by simp only [cuta]; /-> x : Cf  ⊢ Continuous fun x_1 => f (x_1 * rr x) * ↑u x * (g (x_1 * rr x) * ↑v x) -/ fun_prop)
  --> t : ℝ;  x : Cf  ⊢ ‖↑(cut f t u) x * ↑(cut g t v) x‖ ≤ ‖f‖ * ‖g‖ * ‖↑u x * ↑v x‖
  rw [cuta,cuta,mul_mul_mul_comm,norm_mul,norm_mul (f _)]; /-> ⊢ ‖f (t * rr x)‖ * ‖g (t * rr x)‖ * ‖↑u x * ↑v x‖ ≤ ‖f‖ * ‖g‖ * ‖↑u x * ↑v x‖ -/ gcongr <;> apply BoundedContinuousFunction.norm_coe_le_norm
lemma allo {p : Cf → ℝ} (a : states.Allowed p) (f : ℝ → ℝ) : states.Allowed fun x => f (rr x)*p x := by
  refine ⟨fun i j n h x => ?_,fun j h x => ?_,fun t x => ?_⟩
  --> i j : Fin 19;  n : i ≠ j;  h : ↑i < 10 ↔ ↑j < 10;  x : Fin 19 → Space
  --> ⊢ (fun x => f (rr x) * p x) (x ∘ ⇑(Equiv.swap i j)) = -(fun x => f (rr x) * p x) x
  · simp only [rrs,a.1 i j n h x,mul_neg]
  --> j : Fin 19;  h : 10 ≤ ↑j;  x : Fin 19 → Space
  --> ⊢ (fun x => f (rr x) * p x) x = ∑ i with ↑i < 10, (fun x => f (rr x) * p x) (x ∘ ⇑(Equiv.swap i j))
  · simp only [rrs,←mul_sum]; /-> ⊢ f (rr x) * p x = f (rr x) * ∑ i with ↑i < 10, p (x ∘ ⇑(Equiv.swap i j)) -/ rw [←a.2.1 j h x]
  --> t : ℝ;  x : Fin 19 → Space
  --> ⊢ (fun x => f (rr x) * p x) (rotateAboutZ t ∘ x) + (fun x => f (rr x) * p x) (rotateAboutZ (-t) ∘ x) = 2 * cos (↑2 * t) * (fun x => f (rr x) * p x) x
  · simp only [rrr]; /-> ⊢ f (rr x) * p (rotateAboutZ t ∘ x) + f (rr x) * p (rotateAboutZ (-t) ∘ x) = 2 * cos (↑2 * t) * (f (rr x) * p x) -/ linear_combination f (rr x)*a.2.2 t x
lemma trial (F : Facts) (p : HN) (cp : ContDiff ℝ (⊤:ℕ∞) p) (al : states.Allowed p) (q : Fin 19 → Fin 3 → HN) (hq : ∀ i k,Dv (eN i k) p (q i k)) (n : 0<⟪p,p⟫) (U : ℝ)
    (h : (1/2+76*ps (kE 1))*KE q+⟪mu _ (PO_mo 1 3) p,p⟫<(U-(enn 0+171*kC 1))*⟪p,p⟫) : ∃ f,states.IsState f ∧ states.energy f<U := by
  obtain ⟨z,w,zc,zd,z0,z2⟩ : ∃ z w : BF,ContDiff ℝ (⊤:ℕ∞) z ∧ (∀ x,HasDerivAt z (w x) x) ∧ z 0=1 ∧ ∀ x,2≤x → z x=0 := by
    let b : ContDiffBump (0:ℝ) := ⟨1,2,one_pos,one_lt_two⟩
    have c : ContDiff ℝ (⊤:ℕ∞) b := b.contDiff
    exact ⟨ofCompactSupport b b.continuous b.hasCompactSupport,ofCompactSupport (deriv b) (c.continuous_deriv (by simp)) b.hasCompactSupport.deriv,c,fun x => (c.differentiable (by simp) x).hasDerivAt,b.one_of_mem_closedBall (by simp [b]),fun x h => b.zero_of_le_dist (by simpa [b] using h.trans (le_abs_self x))⟩
  let r (i k) : HN := mu (fun x : Cf => 2*⟪e3 k,x i⟫) ((Mo.const _).mul (Mo.at (Mo.lin (innerSL ℝ (e3 k))) i)) p
  let Q (t : ℝ) (i k) := t • cut w t (r i k)+cut z t (q i k)
  have c0 (u) : cut z 0 u=u := by ext x; /-> x : Cf  ⊢ ↑(cut z 0 u) x = ↑u x -/ simp [cuta,z0]
  have c : Continuous fun t => KE (Q t) := by
    refine continuous_finset_sum _ fun i _ => continuous_finset_sum _ fun k _ => ?_
    --> i : Fin 19;  x✝¹ : i ∈ univ;  k : Fin 3;  x✝ : k ∈ univ  ⊢ Continuous fun t => ⟪Q t i k, Q t i k⟫
    simp only [Q]; ilin
    --> ⊢ Continuous fun t => t * (t * ⟪cut w t (r i k), cut w t (r i k)⟫) + t * ⟪cut z t (q i k), cut w t (r i k)⟫ + (t * ⟪cut w t (r i k), cut z t (q i k)⟫ + ⟪cut z t (q i k), cut z t (q i k)⟫)
    repeat' first | with_reducible exact cutc _ _ _ _ | with_reducible exact continuous_id' | apply Continuous.add | apply Continuous.mul
  have e1 := (((c.const_mul (1/2+76*ps (kE 1))).add (cutc z z (mu _ (PO_mo 1 3) p) p)).continuousAt (x:=0)).eventually_lt ((cutc z z p p).const_mul (U-(enn 0+171*kC 1))).continuousAt (by simpa only [Pi.add_apply,Q,c0,zero_smul,zero_add] using h)
  --> e1 : ∀ᶠ (x : ℝ) in nhds 0, ((fun x => (1 / 2 + 76 * ps (kE 1)) * KE (Q x)) + fun t => ⟪cut z t ((mu (fun x => PO 1 3 x) ⋯) p), cut z t p⟫) x < (U - (enn 0 + 171 * kC 1)) * ⟪cut z x p, cut z x p⟫
  have e2 := (continuousAt_const (y:=(0:ℝ)) (x:=(0:ℝ))).eventually_lt (cutc z z p p).continuousAt (by simpa only [c0] using n)
  --> e2 : ∀ᶠ (x : ℝ) in nhds 0, 0 < ⟪cut z x p, cut z x p⟫
  obtain ⟨t,tp,A,B⟩ := (e1.and e2).exists_gt
  --> t : ℝ;  tp : 0 < t
  --> A : ((fun x => (1 / 2 + 76 * ps (kE 1)) * KE (Q x)) + fun t => ⟪cut z t ((mu (fun x => PO 1 3 x) ⋯) p), cut z t p⟫) t < (U - (enn 0 + 171 * kC 1)) * ⟪cut z t p, cut z t p⟫
  --> B : 0 < ⟪cut z t p, cut z t p⟫
  obtain ⟨s,sp,S⟩ : ∃ s : ℝ,0<s ∧ s^2*⟪cut z t p,cut z t p⟫=1 := ⟨√(⟪cut z t p,cut z t p⟫⁻¹),sqrt_pos.2 (inv_pos.2 B),by rw [sq_sqrt (inv_pos.2 B).le,inv_mul_cancel₀ B.ne']⟩
  let P := s • cut z t p
  have Pe : ⇑P=fun x => s*z (t*rr x)*p x := by ext x; /-> x : Cf  ⊢ ↑P x = s * z (t * rr x) * ↑p x -/ simp [P,cuta,mul_assoc]
  have N : ⟪P,P⟫=1 := by simp only [P]; ilin; /-> ⊢ s * (s * ⟪cut z t p, cut z t p⟫) = 1 -/ linarith
  have C : ContDiff ℝ (⊤:ℕ∞) P := by rw [Pe]; /-> ⊢ ContDiff ℝ ↑⊤ fun x => s * z (t * rr x) * ↑p x -/ exact (contDiff_const.mul (zc.comp (contDiff_const.mul rrc))).mul cp
  refine ⟨P,⟨C,?_,by rw [Pe]; exact allo al fun r => s*z (t*r),by rw [←ipn,N]⟩,?_⟩
  --> ⊢ HasCompactSupport ↑P
  · refine HasCompactSupport.intro (isCompact_closedBall 0 √(2/t)) fun x h => ?_
    --> x : Fin 19 → Space;  h : x ∉ Metric.closedBall 0 √(2 / t)  ⊢ ↑P x = 0
    rw [Pe]; simp only []; rw [z2,mul_zero,zero_mul]
    --> ⊢ 2 ≤ t * rr x
    by_contra k; refine h (mem_closedBall_zero_iff.2 ((pi_norm_le_iff_of_nonneg (sqrt_nonneg _)).2 fun i => le_sqrt_of_sq_le ?_))
    --> k : ¬2 ≤ t * rr x;  i : Fin 19  ⊢ ‖x i‖ ^ 2 ≤ 2 / t
    exact (single_le_sum (f:=fun i => ‖x i‖^2) (fun _ _ => sq_nonneg _) (mem_univ i)).trans ((le_div_iff₀' tp).2 (not_le.1 k).le)
  --> ⊢ states.energy ↑P < U
  refine (both F N (C.differentiable (by simp)) (fun i k => s • Q t i k) fun i k x => ?_).2.trans_lt ?_
  --> i : Fin 19;  k : Fin 3;  x : Cf  ⊢ HasDerivAt (fun t => ↑P (x + t • eN i k)) (↑(s • Q t i k) x) 0
  · refine ((((zd _).comp 0 ((rrd i k x).const_mul t)).mul (hq i k x)).const_mul s).congr_deriv ?_
    --> ⊢ s * (w (t * rr (x + 0 • eN i k)) * (t * (fun x => 2 * ⟪e3 k, x i⟫) x) * ↑p (x + 0 • eN i k) + (⇑z ∘ fun y => t * rr (x + y • eN i k)) 0 * ↑(q i k) x) = ↑(s • Q t i k) x
    simp only [Q,r,HH.smul,HH.add,cuta,mu_ap,zero_smul,add_zero,Function.comp]; /-> ⊢ s * (w (t * rr x) * (t * (2 * ⟪e3 k, x i⟫)) * ↑p x + z (t * rr x) * ↑(q i k) x) = s * (t * (w (t * rr x) * (2 * ⟪e3 k, x i⟫ * ↑p x)) + z (t * rr x) * ↑(q i k) x) -/ ring
  --> ⊢ (((1 / 2 + 76 * ps (kE 1)) * KE fun i k => s • Q t i k) + ∫ (x : Cf), PO 1 3 x * ↑P x ^ 2) + (enn 0 + 171 * kC 1) < U
  have a : KE (fun i k => s • Q t i k)=s^2*KE (Q t) := by simp only [KE,real_inner_smul_left,real_inner_smul_right,←mul_sum]; /-> ⊢ s * (s * ∑ i, ∑ i_1, ⟪Q t i i_1, Q t i i_1⟫) = s ^ 2 * ∑ i, ∑ k, ⟪Q t i k, Q t i k⟫ -/ ring
  have b : ∫ x,PO 1 3 x*P x^2=s^2*⟪cut z t (mu _ (PO_mo 1 3) p),cut z t p⟫ := by
    rw [ip,←integral_const_mul,Pe]; refine congrArg _ (funext fun x => ?_); simp only [cuta,mu_ap]; /-> x : Cf  ⊢ PO 1 3 x * (s * z (t * rr x) * ↑p x) ^ 2 = s ^ 2 * (z (t * rr x) * (PO 1 3 x * ↑p x) * (z (t * rr x) * ↑p x)) -/ ring
  --> b : ∫ (x : Cf), PO 1 3 x * ↑P x ^ 2 = s ^ 2 * ⟪cut z t ((mu (fun x => PO 1 3 x) ⋯) p), cut z t p⟫
  have := mul_lt_mul_of_pos_left A (pow_pos sp 2)
  --> this : s ^ 2 * ((fun x => (1 / 2 + 76 * ps (kE 1)) * KE (Q x)) + fun t => ⟪cut z t ((mu (fun x => PO 1 3 x) ⋯) p), cut z t p⟫) t < s ^ 2 * ((U - (enn 0 + 171 * kC 1)) * ⟪cut z t p, cut z t p⟫)
  rw [mul_left_comm _ (U-_),S] at this; simp only [Pi.add_apply] at this; rw [a,b]; /-> this : s ^ 2 * ((1 / 2 + 76 * ps (kE 1)) * KE (Q t) + …) < (U - (enn 0 + 171 * kC 1)) * 1  ⊢ (1 / 2 + 76 * ps (kE 1)) * (s ^ 2 * KE (Q t)) + s ^ 2 * ⟪cut z t ((mu (fun x => PO 1 3 x) ⋯) p), cut z t p⟫ + (enn 0 + 171 * kC 1) < U -/ linarith
end

noncomputable section
open MeasureTheory Finset Real Numerics
open scoped RealInnerProductSpace
attribute [-simp] inner_self_eq_norm_sq_to_K
lemma bap (p) : 0<ba p := psp _
lemma sap (y k) : 0<sa y k := add_pos (bap _) (bap _)
def ho (h o : ℕ) := if o=9 then h else 0
def RO (o x) := ∑ p ∈ range (bN (om o)),bc o p*gz (ba p) (bB p) x
def UO (h o : ℕ) : W1 := cb (bN (om o)) (bc o) fun p => WG (ho h o) (ba p) 0 0 (bB p)
def VO (h o : ℕ) : H1 := cb (bN (om o)) (bc o) fun p => AG (ho h o) (ba p) (bB p)
lemma VOa (h o x) : VO h o x=Ph (ho h o) x*RO o x := by
  simp only [VO,cb_ap,AG_ap (bap _),RO,mul_sum,mul_left_comm]
lemma om2 (o) : om o<2 := by unfold om; /-> ⊢ (if o = 9 then 1 else 0) < 2 -/ split_ifs <;> omega
lemma ROO (F : Facts) (a b x) : RO a x*RO b x=∑ k ∈ range (sN (om a+om b)),sd a b k*gz (sa (om a+om b) k) (sb (om a+om b) k) x := by
  rw [RO,RO,sum_mul_sum]; simp only [sd,sum_mul]; rw [sum_comm (s:=range (sN _))]; refine sc fun p P => ?_
  --> p : ℕ;  P : p < bN (om a)
  --> ⊢ ∑ j ∈ range (bN (om b)), bc a p * gz (ba p) (bB p) x * (bc b j * gz (ba j) (bB j) x) = ∑ x_1 ∈ range (sN (om a + om b)), ∑ i ∈ range (bN (om b)), (if sI (om a) (om b) p i = x_1 then bc a p * bc b i else 0.0) * gz (sa (om a + om b) x_1) (sb (om a + om b) x_1) x
  rw [sum_comm]; refine sc fun q Q => ?_
  --> q : ℕ;  Q : q < bN (om b)
  --> ⊢ bc a p * gz (ba p) (bB p) x * (bc b q * gz (ba q) (bB q) x) = ∑ x_1 ∈ range (sN (om a + om b)), (if sI (om a) (om b) p q = x_1 then bc a p * bc b q else 0.0) * …
  obtain ⟨l,e⟩ := F.2.2.2.2.2.2.2.2.2.2.2.2.2.2.1 _ (om2 a) _ (om2 b) p P q Q
  --> l : sI (om a) (om b) p q < sN (om a + om b)
  --> e : sP (om a + om b) (sI (om a) (om b) p q) = p ∧ sQ (om a + om b) (sI (om a) (om b) p q) = q ∨ sP (om a + om b) (sI (om a) (om b) p q) = q ∧ sQ (om a + om b) (sI (om a) (om b) p q) = p
  simp only [l0,ite_mul,zero_mul,sum_ite_eq,mem_range,l,if_true,sa,sb]
  --> ⊢ … = bc a p * bc b q * gz (ba (sP (om a + om b) (sI (om a) (om b) p q)) + ba (sQ (om a + om b) (sI (om a) (om b) p q))) (bB (sP (om a + om b) (sI (om a) (om b) p q)) + bB (sQ (om a + om b) (sI (om a) (om b) p q))) x
  rcases e with ⟨e,f⟩|⟨e,f⟩ <;> rw [e,f,gz_add] <;> ring
def bet (c d : ℕ) (w : ℝ) := if c=d∧c≠0 then 2*w else 0
lemma conv2 {A t} (p : 0<A+t) {c d} (C : c<3) (D : d<3) (B x) : ∫ z,exp (-t*‖x-z‖^2)*(Ph c z*Ph d z*gz A B z)=((t/(A+t))^(hm c+hm d)*(Ph c x*Ph d x)+bet c d (1/(2*(A+t))))*(im 0 (A+t) B*gz (A*(t/(A+t))) (B*(t/(A+t))) x) := by
  have := gconv p (pmul (hl c) (hl d)) 0 0 B x
  --> this : ∫ (z : Space), rexp (-t * ‖x - z‖ ^ 2) * (pev (pmul (hl c) (hl d)) z * g3 A 0 0 B z) = pex (pmul (hl c) (hl d)) ((0 + 2 * t * co 0 x) / (2 * (A + t))) ((0 + 2 * t * co 1 x) / (2 * (A + t))) ((B + 2 * t * co 2 x) / (2 * (A + t))) (1 / (2 * (A + t))) * (I0 (A + t) (0 ^ 2 + 0 ^ 2 + B ^ 2) * g3 (A * (t / (A + t))) (0 * (t / (A + t))) (0 * (t / (A + t))) (B * (t / (A + t))) x)
  simp only [pev_mul] at this
  --> this : ∫ (z : Space), rexp (-t * ‖x - z‖ ^ 2) * (pev (hl c) z * pev (hl d) z * g3 A 0 0 B z) = …
  refine this.trans (congrArg₂ _ ?_ (by simp [←imI,Im,gz]))
  --> ⊢ pex (pmul (hl c) (hl d)) ((0 + 2 * t * co 0 x) / (2 * (A + t))) ((0 + 2 * t * co 1 x) / (2 * (A + t))) ((B + 2 * t * co 2 x) / (2 * (A + t))) (1 / (2 * (A + t))) = … + bet c d (1 / (2 * (A + t)))
  have e (y : ℝ) : (0+2*t*y)/(2*(A+t))=t/(A+t)*y := by field_simp; /-> ⊢ 0 + 2 * t * y = 2 * t * y -/ ring
  rw [e,e]; generalize t/(A+t)=l; generalize 1/(2*(A+t))=w
  --> l w : ℝ
  --> ⊢ pex (pmul (hl c) (hl d)) (l * co 0 x) (l * co 1 x) … w = l ^ (hm c + hm d) * (Ph c x * Ph d x) + bet c d w
  have s : √2*√2=2 := by simp
  clear this e
  interval_cases c <;> interval_cases d <;> simp [pex,pmul,hl,mom,Ph,pev,hm,bet] <;> grind
def KK (y a b c d : ℕ) := ∀ l v w z,l^(hm c+hm d)*pex (pmul (pmul (hl a) (hl b)) (pmul (hl c) (hl d))) 0 0 z v+bet c d w*pex (pmul (hl a) (hl b)) 0 0 z v=sf y l v w
lemma gzd {a} (p : 0<a) (b) : De fun x => gz a b x := g3_de p _ _ _
lemma pz {a} (p : 0<a) (b l) : ∫ x,pev l x*gz a b x=pex l 0 0 (b/(2*a)) (1/(2*a))*im 0 a b := pint' p 0 0 b l (fun _ => rfl) (by simp [←imI,Im])
def gK1 (x y : Space) := ks 1 (‖x-y‖^2)
lemma isc (n) (c : ℕ → ℝ) {f : ℕ → Space → ℝ} (h : ∀ k,De (f k)) : ∫ x,∑ k ∈ range (n),c k*f k x=∑ k ∈ range (n),c k*∫ x,f k x := by
  rw [isum _ fun k => De.mul (Mo.const _) (h k)]; /-> ⊢ ∑ i ∈ range n, ∫ (x : Space), c i * f i x = ∑ k ∈ range n, c k * ∫ (x : Space), f k x -/ simp only [integral_const_mul]
lemma dsc (n) (c : ℕ → ℝ) {f : ℕ → Space → ℝ} (h : ∀ k,De (f k)) : De fun x => ∑ k ∈ range (n),c k*f k x := De.sum _ fun k => De.mul (Mo.const _) (h k)
lemma WJ (F : Facts) {y a b c d} (C : c<3) (D : d<3) (K : KK y a b c d) {o p q r} (e : om o+om p=k1 y) (f : om q+om r=k2 y) :
    WW gK1 (fun x => Ph a x*RO o x*(Ph b x*RO p x)) (fun x => Ph c x*RO q x*(Ph d x*RO r x))=sj y o p q r := by
  let G (n j x) := (sl (k2 y) n j^(hm c+hm d)*(Ph c x*Ph d x)+bet c d (1/(2*(sa (k2 y) n+ka 1 j))))*(sm (k2 y) n j*gz (sa (k2 y) n*sl (k2 y) n j) (sb (k2 y) n*sl (k2 y) n j) x)
  have A (x) : ∫ z,gK1 x z*(Ph c z*RO q z*(Ph d z*RO r z))=∑ n ∈ range (sN (k2 y)),sd q r n*∑ j ∈ range (kn 1),kw 1 j*G n j x := by
    have de (n j) : De fun z => exp (-ka 1 j*‖x-z‖^2)*(Ph c z*Ph d z*gz (sa (k2 y) n) (sb (k2 y) n) z) :=
      De.mul (Mo.bdd (by fun_prop) 1 fun z => by rw [abs_exp,exp_le_one_iff]; nlinarith [kap 1 j,sq_nonneg ‖x-z‖]) (De.mul (by fun_prop) (gzd (sap _ _) _))
    refine Eq.trans (congrArg _ (funext fun z => ?_)) ((isc (sN (k2 y)) (sd q r) fun n => dsc (kn 1) (kw 1) (de n)).trans (sc fun n _ => ?_))
    --> z : Space
    --> ⊢ … = ∑ k ∈ range (sN (k2 y)), sd q r k * ∑ k_1 ∈ range (kn 1), kw 1 k_1 * (rexp (-ka 1 k_1 * ‖x - z‖ ^ 2) * (Ph c z * Ph d z * gz (sa (k2 y) k) (sb (k2 y) k) z))
    · rw [mul_mul_mul_comm (Ph c z),ROO F,f,gK1,ks]; simp only [mul_sum]; simp only [sum_mul]; /-> ⊢ ∑ x_1 ∈ range (sN (k2 y)), ∑ i ∈ range (kn 1), kw 1 i * rexp (-ka 1 i * ‖x - z‖ ^ 2) * (Ph c z * Ph d z * (sd q r x_1 * gz (sa (k2 y) x_1) (sb (k2 y) x_1) z)) = ∑ x_1 ∈ range (sN (k2 y)), ∑ i ∈ range (kn 1), sd q r x_1 * (kw 1 i * (rexp (-ka 1 i * ‖x - z‖ ^ 2) * (Ph c z * Ph d z * gz (sa (k2 y) x_1) (sb (k2 y) x_1) z))) -/ exact sc fun _ _ => sc fun _ _ => by ring
    --> n : ℕ;  x✝ : n < sN (k2 y)
    --> ⊢ sd q r n * ∫ (x_1 : Space), ∑ k ∈ range (kn 1), kw 1 k * (rexp (-ka 1 k * ‖x - x_1‖ ^ 2) * (Ph c x_1 * Ph d x_1 * gz (sa (k2 y) n) (sb (k2 y) n) x_1)) = …
    · rw [isc _ _ (de n)]; simp only [conv2 (add_pos (sap _ _) (kap _ _)) C D]; /-> ⊢ sd q r n * ∑ x_1 ∈ range (kn 1), kw 1 x_1 * (((ka 1 x_1 / (sa (k2 y) n + ka 1 x_1)) ^ (hm c + hm d) * (Ph c x * Ph d x) + bet c d (1 / (2 * (sa (k2 y) n + ka 1 x_1)))) * (im 0 (sa (k2 y) n + ka 1 x_1) (sb (k2 y) n) * gz (sa (k2 y) n * (ka 1 x_1 / (sa (k2 y) n + ka 1 x_1))) (sb (k2 y) n * (ka 1 x_1 / (sa (k2 y) n + ka 1 x_1))) x)) = … -/ rfl
  have B (k n j) : De (fun x => Ph a x*Ph b x*gz (sa (k1 y) k) (sb (k1 y) k) x*G n j x) ∧ ∫ x,Ph a x*Ph b x*gz (sa (k1 y) k) (sb (k1 y) k) x*G n j x=se y k n j := by
    let s := sa (k1 y) k+sa (k2 y) n*sl (k2 y) n j
    let t := sb (k1 y) k+sb (k2 y) n*sl (k2 y) n j
    have p : 0<s := add_pos (sap _ _) (mul_pos (sap _ _) (div_pos (kap _ _) (add_pos (sap _ _) (kap _ _))))
    have de (c l) := De.mul (Mo.const c) (De.mul (pev_mo l) (gzd p t))
    --> de : ∀ (c : ℝ) (l : Pl), De fun x => c * (pev l x * gz s t x)
    have e (x) : Ph a x*Ph b x*gz (sa (k1 y) k) (sb (k1 y) k) x*G n j x=sm (k2 y) n j*sl (k2 y) n j^(hm c+hm d)*(pev (pmul (pmul (hl a) (hl b)) (pmul (hl c) (hl d))) x*gz s t x)+sm (k2 y) n j*bet c d (1/(2*(sa (k2 y) n+ka 1 j)))*(pev (pmul (hl a) (hl b)) x*gz s t x) := by
      simp only [G,s,t,gz_add,pev_mul,Ph]; ring
    simp only [e]; refine ⟨(de _ _).add (de _ _),?_⟩
    --> ⊢ ∫ (x : Space), sm (k2 y) n j * sl (k2 y) n j ^ (hm c + hm d) * (pev (pmul (pmul (hl a) (hl b)) (pmul (hl c) (hl d))) x * gz s t x) + sm (k2 y) n j * bet c d (1 / (2 * (sa (k2 y) n + ka 1 j))) * (pev (pmul (hl a) (hl b)) x * gz s t x) = se y k n j
    rw [integral_add (de _ _).int (de _ _).int,integral_const_mul,integral_const_mul,pz p,pz p]
    --> ⊢ … * (pex … 0 0 (t / (2 * s)) (1 / (2 * s)) * im 0 s t) + … * (pex (pmul (hl a) (hl b)) 0 0 (t / (2 * s)) (1 / (2 * s)) * im 0 s t) = se y k n j
    simp only [se,l1,l2]; rw [←K _ _ _ (t/(2*s))]; simp only [s,t]; ring
  simp only [WW,A]
  --> ⊢ ∫ (y_1 : Space), Ph a y_1 * RO o y_1 * (Ph b y_1 * RO p y_1) * ∑ n ∈ range (sN (k2 y)), sd q r n * ∑ j ∈ range (kn 1), kw 1 j * G n j y_1 = sj y o p q r
  refine Eq.trans (congrArg _ (funext fun z => ?_)) ((isc (sN (k1 y)) (sd o p) fun k => dsc (sN (k2 y)) (sd q r) fun n => dsc (kn 1) (kw 1) fun j => (B k n j).1).trans (sc fun k h => congrArg _ ?_))
  --> z : Space
  --> ⊢ Ph a z * RO o z * (Ph b z * RO p z) * ∑ n ∈ range (sN (k2 y)), sd q r n * ∑ j ∈ range (kn 1), kw 1 j * G n j z = ∑ k ∈ range (sN (k1 y)), sd o p k * ∑ k_1 ∈ range (sN (k2 y)), sd q r k_1 * ∑ k_2 ∈ range (kn 1), kw 1 k_2 * (Ph a z * Ph b z * gz (sa (k1 y) k) (sb (k1 y) k) z * G k_1 k_2 z)
  · rw [mul_mul_mul_comm (Ph a z),ROO F,e,mul_sum _ _ (Ph a z*Ph b z),sum_mul]; simp only [mul_sum]; /-> ⊢ ∑ x ∈ range (sN (k1 y)), ∑ x_1 ∈ range (sN (k2 y)), ∑ i ∈ range (kn 1), Ph a z * Ph b z * (sd o p x * gz (sa (k1 y) x) (sb (k1 y) x) z) * (sd q r x_1 * (kw 1 i * G x_1 i z)) = ∑ x ∈ range (sN (k1 y)), ∑ x_1 ∈ range (sN (k2 y)), ∑ i ∈ range (kn 1), sd o p x * (sd q r x_1 * (kw 1 i * (Ph a z * Ph b z * gz (sa (k1 y) x) (sb (k1 y) x) z * G x_1 i z))) -/ exact sc fun _ _ => sc fun _ _ => sc fun _ _ => by ring
  --> k : ℕ;  h : k < sN (k1 y)
  --> ⊢ ∫ (x : Space), ∑ k_1 ∈ range (sN (k2 y)), sd q r k_1 * ∑ k_2 ∈ range (kn 1), kw 1 k_2 * (Ph a x * Ph b x * gz (sa (k1 y) k) (sb (k1 y) k) x * G k_1 k_2 x) = ∑ n ∈ range (sN (k2 y)), st k y n * sd q r n
  rw [isc _ _ fun n => dsc _ _ fun j => (B k n j).1]; refine sc fun n g => ?_
  --> n : ℕ;  g : n < sN (k2 y)
  --> ⊢ sd q r n * ∫ (x : Space), ∑ k_1 ∈ range (kn 1), kw 1 k_1 * (… * G n k_1 x) = st k y n * sd q r n
  rw [isc _ _ fun j => (B k n j).1,st,if_pos ⟨h,g⟩,stfe,mul_comm]; /-> ⊢ (∑ k_1 ∈ range (kn 1), kw 1 k_1 * ∫ (x : Space), … * G n k_1 x) * sd q r n = (∑ j ∈ range (kn 1), kw 1 j * se y k n j) * sd q r n -/ simp only [(B _ _ _).2]
lemma GS (F : Facts) {a b} (A : a<9) (B : b<a) : ⟪cb (bN 0) (bg a) fun p => AG 0 (ba p) (bB p),cb (bN 0) (bg b) fun p => AG 0 (ba p) (bB p)⟫=0 := by
  let v (c) := cb (bN 0) c fun p => AG 0 (ba p) (bB p)
  have g (c d) : ⟪v c,v d⟫=∑ r ∈ range (bN 0),c r*∑ s ∈ range (bN 0),bs 0 r s*d s := by simp only [v,_root_.gram,AA (bap _) (bap _) z7 z7,if_true,hm0,bs]
  change ⟪v _,v _⟫=0
  --> ⊢ ⟪v (bg a), v (bg b)⟫ = 0
  induction a using Nat.strong_induction_on generalizing b with | _ a ih => ?_
  --> ih : ∀ m < a, ∀ {b : ℕ}, m < 9 → b < m → ⟪v (bg m), v (bg b)⟫ = 0
  have e : v (bg a)=v (br a)-∑ j ∈ range (a),(⟪v (br a),v (bg j)⟫/⟪v (bg j),v (bg j)⟫) • v (bg j) := by
    simp only [g]; simp only [v,cb,smul_sum,smul_smul]; rw [sum_comm,←sum_sub_distrib]; refine sum_congr rfl fun p _ => ?_
    --> p : ℕ;  x✝ : p ∈ range (bN 0)
    --> ⊢ bg a p • AG 0 (ba p) (bB p) = br a p • AG 0 (ba p) (bB p) - ∑ x ∈ range a, (((∑ r ∈ range (bN 0), br a r * ∑ s ∈ range (bN 0), bs 0 r s * bg x s) / ∑ r ∈ range (bN 0), bg x r * ∑ s ∈ range (bN 0), bs 0 r s * bg x s) * bg x p) • AG 0 (ba p) (bB p)
    rw [←sum_smul,←sub_smul,bg]; congr 2
    --> ⊢ (∑ j ∈ range a, if a = 9 then 0.0 else ((∑ r ∈ range (bN 0), br a r * ∑ s ∈ range (bN 0), bs 0 r s * bg j s) / ∑ r ∈ range (bN 0), bg j r * ∑ s ∈ range (bN 0), bs 0 r s * bg j s) * bg j p) = ∑ i ∈ range a, ((∑ r ∈ range (bN 0), br a r * ∑ s ∈ range (bN 0), bs 0 r s * bg i s) / ∑ r ∈ range (bN 0), bg i r * ∑ s ∈ range (bN 0), bs 0 r s * bg i s) * bg i p
    simp only [A.ne,if_false]
    all_goals first | exact sc fun j h => by simp [h] | (rw [sum_range]; done) | exact sum_attach (range a) fun j => (∑ r ∈ range (bN 0),br a r*∑ s ∈ range (bN 0),bs 0 r s*bg j s)/(∑ r ∈ range (bN 0),bg j r*∑ s ∈ range (bN 0),bs 0 r s*bg j s)*bg j p
  have n : 0<⟪v (bg b),v (bg b)⟫ := by
    have := F.2.2.2.2.2.2.2.2.2.2.2.2.2.1.1 b (by omega)
    --> this : 0 < bn b
    rw [g]; /-> ⊢ 0 < ∑ r ∈ range (bN 0), bg b r * ∑ s ∈ range (bN 0), bs 0 r s * bg b s -/ simpa [bn,om,show b≠9 by omega] using this
  rw [e,inner_sub_left,sum_inner,sum_eq_single_of_mem b (mem_range.2 B),real_inner_smul_left,div_mul_cancel₀ _ n.ne',sub_self]
  --> ⊢ ∀ b_1 ∈ range a, b_1 ≠ b → ⟪(⟪v (br a), v (bg b_1)⟫ / ⟪v (bg b_1), v (bg b_1)⟫) • v (bg b_1), v (bg b)⟫ = 0
  intro j J k; rw [mem_range] at J; rw [real_inner_smul_left]; refine mul_eq_zero_of_right _ ?_
  --> j : ℕ;  J : j < a;  k : j ≠ b  ⊢ ⟪v (bg j), v (bg b)⟫ = 0
  rcases k.lt_or_gt with k|k
  --> k : j < b
  · rw [real_inner_comm]; /-> ⊢ ⟪v (bg b), v (bg j)⟫ = 0 -/ exact ih b B (by omega) k
  --> k : b < j
  · exact ih j J (by omega) k
abbrev XY (h : ℕ) := h=1∨h=2
lemma ho3 {h} (H : XY h) (o) : ho h o<3 := by unfold ho; /-> ⊢ (if o = 9 then h else 0) < 3 -/ grind
lemma ho7 {h} (H : XY h) (o) : ho h o<7 := by have := ho3 H o; /-> this : ho h o < 3 -/ omega
lemma hom {h} (H : XY h) (o) : hm (ho h o)=om o := by unfold ho hm om; /-> ⊢ ((if o = 9 then h else 0) + 1) / 2 = if o = 9 then 1 else 0 -/ grind
lemma UV {h} (H : XY h) (o) : va (UO h o)=VO h o := by rw [UO,cb_map]; simp only [WG_va (bap _) (ho7 H o)]; /-> ⊢ (cb (bN (om o)) (bc o) fun i => PG (ho h o) (ba i) 0 0 (bB i)) = VO h o -/ rfl
lemma VOz {h k a b} (H : XY h) (K : XY k) (n : ho h a≠ho k b) : ⟪VO h a,VO k b⟫=0 := by
  simp [VO,_root_.gram,AA (bap _) (bap _) (ho7 H a) (ho7 K b),n]
lemma VOn (F : Facts) {h a} (H : XY h) (A : a<10) : ⟪VO h a,VO h a⟫=1 := by
  have := F.2.2.2.2.2.2.2.2.2.2.2.2.2.1.1 a A
  --> this : 0 < bn a
  unfold VO bc; try simp only [l0,l1] at this ⊢
  --> ⊢ ⟪cb (bN (om a)) (fun p => 1 / √(bn a) * bg a p) fun p => AG (ho h a) (ba p) (bB p), cb (bN (om a)) (fun p => 1 / √(bn a) * bg a p) fun p => AG (ho h a) (ba p) (bB p)⟫ = 1
  exact unitv this (by simp only [_root_.gram,AA (bap _) (bap _) (ho7 H a) (ho7 H a),if_true,hom H,bn,bs])
lemma VOo (F : Facts) {h k a b} (H : XY h) (K : XY k) (A : a<10) (B : b<a) : ⟪VO h a,VO k b⟫=0 := by
  by_cases e : a=9; /-> e : a = 9 -/ · exact VOz H K (by unfold ho; /-> ⊢ (if a = 9 then h else 0) ≠ if b = 9 then k else 0 -/ grind)
  --> e : ¬a = 9
  have s (h a) (e : a≠9) : VO h a=(1/√(bn a)) • cb (bN 0) (bg a) fun p => AG 0 (ba p) (bB p) := by simp [VO,cb,smul_sum,smul_smul,bc,om,ho,e]
  rw [s h a e,s k b (by omega),real_inner_smul_left,real_inner_smul_right,GS F (by omega) B]; /-> ⊢ 1 / √(bn a) * (1 / √(bn b) * 0) = 0 -/ simp
lemma VOt {h} (H : XY h) (o) : ∑ k,⟪gr (UO h o) k,gr (UO h o) k⟫=bt o := by
  rw [←grn,UO,cb_map,_root_.gram]; refine sc fun p _ => congrArg _ (sc fun q _ => congrArg (·*_) ?_)
  --> p : ℕ;  x✝¹ : p < bN (om o);  q : ℕ;  x✝ : q < bN (om o)
  --> ⊢ ⟪gr (WG (ho h o) (ba p) 0 0 (bB p)), gr (WG (ho h o) (ba q) 0 0 (bB q))⟫ = ik (om o) (ba p) (bB p) (ba q) (bB q)
  rw [real_inner_comm,WG_gr (bap _) (ho7 H o) _ _ _ _ (.inr ⟨rfl,rfl⟩),WG_va (bap _) (ho7 H o)]
  --> ⊢ ⟪LG (ho h o) (ba q) 0 0 (bB q), PG (ho h o) (ba p) 0 0 (bB p)⟫ = ik (om o) (ba p) (bB p) (ba q) (bB q)
  exact (AK (bap p) (bap q) (ho7 H o) (ho7 H o) _ _).trans (by simp [hom H])
lemma NUm (k) : Mo (NU k) := by
  rw [show NU k=fun x => - -NU k x by simp]; simp only [NUe]
  --> ⊢ Mo fun x => -∑ n ∈ range 5, ∑ j ∈ range (kn k), nuc k n j * gz (ka k j) (2 * ka k j * zp n) x
  exact (De.sum _ fun n => dsc _ _ fun j => gzd (kap _ _) _).mo.neg
lemma VOw {h} (H : XY h) (o) : ∫ x,NU 3 x*VO h o x*VO h o x= -bw o := by
  let N : H1 := ∑ n ∈ range (5),cb (kn 3) (nuc 3 n) fun j => AG 0 (ka 3 j) (2*ka 3 j*zp n)
  have e : ⟪VO h o,cb (bN (om o)) (bc o) fun q => ∑ n ∈ range (5),cb (kn 3) (nuc 3 n) fun j => AG (ho h o) (ka 3 j+ba q) (2*ka 3 j*zp n+bB q)⟫=bw o := by
    rw [VO,_root_.gram]; refine sc fun p _ => congrArg _ (sc fun q _ => congrArg (·*_) ?_)
    --> p : ℕ;  x✝¹ : p < bN (om o);  q : ℕ;  x✝ : q < bN (om o)
    --> ⊢ ⟪AG (ho h o) (ba p) (bB p), …⟫ = bv p q (om o)
    simp only [inner_sum,cbr,AA (bap _) (add_pos (kap _ _) (bap _)) (ho7 H o) (ho7 H o),if_true,hom H,bv,l2]
    --> ⊢ ∑ x ∈ range 5, ∑ x_1 ∈ range (kn 3), nuc 3 x x_1 * im (om o) (ba p + (ka 3 x_1 + ba q)) (bB p + (2 * ka 3 x_1 * zp x + bB q)) = ∑ n ∈ range 5, ∑ j ∈ range (kn 3), nuc 3 n j * im (om o) (ka 3 j + ba p + ba q) (2 * ka 3 j * zp n + bB p + bB q)
    exact sc fun _ _ => sc fun _ _ => by ring_nf
  rw [←e,ip,←integral_neg]; refine congrArg _ (funext fun x => ?_)
  --> x : Space
  --> ⊢ NU 3 x * ↑(VO h o) x * ↑(VO h o) x = -(↑(VO h o) x * ↑(cb (bN (om o)) (bc o) fun q => ∑ n ∈ range 5, cb (kn 3) (nuc 3 n) fun j => AG (ho h o) (ka 3 j + ba q) (2 * ka 3 j * zp n + bB q)) x)
  have : (cb (bN (om o)) (bc o) fun q => ∑ n ∈ range (5),cb (kn 3) (nuc 3 n) fun j => AG (ho h o) (ka 3 j+ba q) (2*ka 3 j*zp n+bB q) : H1) x=VO h o x* -NU 3 x := by
    rw [NUe,VO,cb_ap,cb_ap,sum_mul]; simp only [HH.sum,cb_ap,mul_sum,AG_ap (bap _),AG_ap (add_pos (kap _ _) (bap _)),gz_add]
    --> ⊢ ∑ x_1 ∈ range (bN (om o)), ∑ x_2 ∈ range 5, ∑ i ∈ range (kn 3), bc o x_1 * (nuc 3 x_2 i * (Ph (ho h o) x * (gz (ka 3 i) (2 * ka 3 i * zp x_2) x * gz (ba x_1) (bB x_1) x))) = ∑ x_1 ∈ range (bN (om o)), ∑ x_2 ∈ range 5, ∑ i ∈ range (kn 3), bc o x_1 * (Ph (ho h o) x * gz (ba x_1) (bB x_1) x) * (nuc 3 x_2 i * gz (ka 3 i) (2 * ka 3 i * zp x_2) x)
    exact sc fun _ _ => sc fun _ _ => sc fun _ _ => by ring
  rw [this]; /-> ⊢ NU 3 x * ↑(VO h o) x * ↑(VO h o) x = -(↑(VO h o) x * (↑(VO h o) x * -NU 3 x)) -/ ring
end

noncomputable section
open MeasureTheory Finset Real Numerics
open scoped RealInnerProductSpace
attribute [-simp] inner_self_eq_norm_sq_to_K
def uu (h) (a : Fin 19) := VO h (Numerics.row a)
def uq (h i k) := S1 (uu h) (fun a => gr (UO h (Numerics.row a)) k) i
lemma row10 : ∀ a : Fin 19,Numerics.row a<10 := by decide
lemma row9 : ∀ a : Fin 19,Numerics.row a=9 ↔ a=8∨a=18 := by decide
lemma uo (F : Facts) {h k} (H : XY h) (K : XY k) (a b) (s : spn a=spn b) (n : a≠b) : ⟪uu h a,uu k b⟫=0 := by
  have : ∀ a b : Fin 19,spn a=spn b → a≠b → Numerics.row a≠Numerics.row b := by decide
  rcases (this a b s n).lt_or_gt with l|l
  --> l : row ↑a < row ↑b
  · rw [real_inner_comm]; /-> ⊢ ⟪uu k b, uu h a⟫ = 0 -/ exact VOo F K H (row10 b) l
  --> l : row ↑b < row ↑a
  · exact VOo F H K (row10 a) l
lemma POe (u v : HN) : ⟪mu _ (PO_mo 1 3) u,v⟫=(∑ i,∑ j,if i=j then 0 else ∫ x,gK1 (x i) (x j)*(u x*v x))/2-∑ i,∫ x,NU 3 (x i)*(u x*v x) := by
  rw [tri _ fun i j => by simp only [gK1,eq_comm,norm_sub_rev],ip]
  --> ⊢ ∫ (x : Cf), ↑((mu (fun x => PO 1 3 x) ⋯) u) x * ↑v x = ((∑ i, if i = i then 0 else ∫ (x : Cf), gK1 (x i) (x i) * (↑u x * ↑v x)) + 2 * ∑ i, ∑ j < i, …) / 2 - …
  have d : De fun x => u x*v x := by fun_prop
  have a (i j) := De.mul (ks_mo2 1 i j) d
  --> a : ∀ (i j : Fin 19), De fun x => ks 1 (‖x i - x j‖ ^ 2) * (↑u x * ↑v x)
  have b (i) := De.mul (NU_mo 3 i) d
  --> b : ∀ (i : Fin 19), De fun x => NU 3 (x i) * (↑u x * ↑v x)
  simp only [mu_ap,mul_assoc]; simp only [PO,sum_mul,sub_mul,if_true,sum_const_zero,zero_add]
  --> ⊢ ∫ (x : Cf), ∑ x_1, (∑ i < x_1, ks 1 (‖x x_1 - x i‖ ^ 2) * (↑u x * ↑v x) - NU 3 (x x_1) * (↑u x * ↑v x)) = (2 * …) / 2 - …
  rw [isum _ fun i => (De.sum _ (a i)).sub (b i),mul_div_cancel_left₀ _ two_ne_zero,←sum_sub_distrib]; refine sum_congr rfl fun i _ => ?_
  --> i : Fin 19;  x✝ : i ∈ univ
  --> ⊢ ∫ (x : Cf), ∑ i_1 < i, ks 1 (‖x i - x i_1‖ ^ 2) * (↑u x * ↑v x) - NU 3 (x i) * (↑u x * ↑v x) = (∑ j < i, …) - …
  rw [integral_sub (De.sum _ (a i)).int (b i).int,isum _ (a i)]
  --> ⊢ (∑ i_1 < i, ∫ (x : Cf), …) - ∫ (a : Cf), NU 3 (a i) * (↑u a * ↑v a) = …
  exact congrArg (·-_) (sum_congr rfl fun j h => (if_neg (mem_Iio.1 h).ne').symm)
def EE9 (c : ℝ) (h k) := c*∑ i,∑ j,⟪uq h i j,uq k i j⟫+⟪mu _ (PO_mo 1 3) (S0 (uu h)),S0 (uu k)⟫
lemma JK (F : Facts) {h} (H : XY h) (a b) : WW gK1 (fun x => VO h a x*VO h a x) (fun x => VO h b x*VO h b x)=bj a b ∧ WW gK1 (fun x => VO h a x*VO h b x) (fun x => VO h b x*VO h a x)=bk a b := by
  simp only [VOa,bj,bk]
  --> ⊢ (WW gK1 (fun x => Ph (ho h a) x * RO a x * (Ph (ho h a) x * RO a x)) fun x => Ph (ho h b) x * RO b x * (Ph (ho h b) x * RO b x)) = sj (if a = 9 then if b = 9 then 2 else 5 else if b = 9 then 4 else 0) a a b b ∧ (WW gK1 (fun x => Ph (ho h a) x * RO a x * (Ph (ho h b) x * RO b x)) fun x => Ph (ho h b) x * RO b x * (Ph (ho h a) x * RO a x)) = sj (om a + om b) a b b a
  constructor <;> refine WJ F (ho3 H _) (ho3 H _) (fun l v w z => ?_) ?_ ?_ <;> by_cases A : a=9 <;> by_cases B : b=9 <;> rcases H with rfl|rfl <;> simp [A,B,om,ho,k1,k2,sf,bet,hm,hl,pmul,pex,mom] <;> grind
lemma diagE (F : Facts) {h} (H : XY h) : ⟪S0 (uu h),S0 (uu h)⟫=SG.card ∧ EE9 (1/2+76*ps (kE 1)) h h=SG.card*(upp 0+sj 3 9 9 9 9-(enn 0+171*kC 1)) := by
  have o := uo F H H
  --> o : ∀ (a b : Fin 19), spn a = spn b → a ≠ b → ⟪uu h a, uu h b⟫ = 0
  have n (a) : ⟪uu h a,uu h a⟫=1 := VOn F H (row10 a)
  have p (i j) : PX i j (fun _ => 1)=1 := by simp [PX]
  --> p : ∀ (i j : Fin 19), (PX i j fun x => 1) = 1
  refine ⟨by rw [SN o]; simp only [n,prod_const_one,mul_one],?_⟩
  --> ⊢ EE9 (1 / 2 + 76 * ps (kE 1)) h h = ↑(#SG) * (upp 0 + sj 3 9 9 9 9 - (enn 0 + 171 * kC 1))
  rw [EE9,POe,SW o gK1 (ks_mo2 1),SV o _ (NUm 3),sum_comm]
  simp only [uq,SKi o,n,p,mul_one,←mul_sum]; rw [sum_comm]
  simp only [uu,VOt H,VOw H,(JK F H _ _).1,(JK F H _ _).2,sum_neg_distrib,upp,sum_range,Fin.val_inj,spn,l0,l2]
  norm_num only; ring!
lemma offE (F : Facts) {h k} (H : XY h) (K : XY k) (e : h≠k) (c) : ⟪S0 (uu h),S0 (uu k)⟫=0 ∧ EE9 c h k=SG.card*sj 3 9 9 9 9 := by
  have o := uo F H K
  --> o : ∀ (a b : Fin 19), spn a = spn b → a ≠ b → ⟪uu h a, uu k b⟫ = 0
  have n (a) : ⟪uu h a,uu k a⟫=if a=8∨a=18 then 0 else 1 := by
    split_ifs with z <;> rw [←row9] at z
    --> z : row ↑a = 9  ⊢ ⟪uu h a, uu k a⟫ = 0
    · exact VOz H K (by simpa [ho,z])
    --> z : ¬row ↑a = 9  ⊢ ⟪uu h a, uu k a⟫ = 1
    · rw [←VOn F H (row10 a)]; /-> ⊢ ⟪uu h a, uu k a⟫ = ⟪VO h (row ↑a), VO h (row ↑a)⟫ -/ simp only [uu,VO,ho,z,if_false]
  have p (i j) : PX i j (fun a => ⟪uu h a,uu k a⟫)=if i=8∧j=18∨i=18∧j=8 then 1 else 0 := by
    simp only [n,PX]; clear n o; split_ifs with z
    --> z : i = 8 ∧ j = 18 ∨ i = 18 ∧ j = 8
    --> ⊢ (∏ x, if x = i ∨ x = j then 1 else if x = 8 ∨ x = 18 then 0 else 1) = 1
    · exact prod_eq_one fun a _ => by grind
    --> z : ¬(i = 8 ∧ j = 18 ∨ i = 18 ∧ j = 8)
    --> ⊢ (∏ x, if x = i ∨ x = j then 1 else if x = 8 ∨ x = 18 then 0 else 1) = 0
    by_cases y : 8=i∨8=j
    --> y : 8 = i ∨ 8 = j
    · exact prod_eq_zero (mem_univ 18) (by grind)
    --> y : ¬(8 = i ∨ 8 = j)
    · exact prod_eq_zero (mem_univ 8) (by grind)
  have p1 (i) : PX i i (fun a => ⟪uu h a,uu k a⟫)=0 := by rw [p,if_neg (by omega)]
  have w : WW gK1 (fun x => VO h 9 x*VO k 9 x) (fun x => VO h 9 x*VO k 9 x)=sj 3 9 9 9 9 := by
    simp only [VOa]; refine WJ F (ho3 H _) (ho3 K _) (fun l v w z => ?_) rfl rfl
    --> l v w z : ℝ
    --> ⊢ l ^ (hm (ho h 9) + hm (ho k 9)) * pex (pmul (pmul (hl (ho h 9)) (hl (ho k 9))) (pmul (hl (ho h 9)) (hl (ho k 9)))) 0 0 z v + bet (ho h 9) (ho k 9) w * pex (pmul (hl (ho h 9)) (hl (ho k 9))) 0 0 z v = sf 3 l v w
    clear p1 p n o; rcases H with rfl|rfl <;> rcases K with rfl|rfl <;> simp [ho,sf,bet,hm,hl,pmul,pex,mom] <;> grind
  refine ⟨by rw [SN o,PX1 0,p1]; simp,?_⟩
  --> ⊢ EE9 c h k = ↑(#SG) * sj 3 9 9 9 9
  rw [EE9,POe,SW o gK1 (ks_mo2 1),SV o _ (NUm 3),sum_comm]
  simp only [uq,SKi o,p1,mul_zero,sum_const_zero]
  --> ⊢ 0 + ((↑(#SG) * ∑ i, ∑ j, if i = j then 0 else ((WW gK1 (fun x => ↑(uu h i) x * ↑(uu k i) x) fun x => ↑(uu h j) x * ↑(uu k j) x) - if spn i = spn j then WW gK1 (fun x => ↑(uu h i) x * ↑(uu k j) x) fun x => ↑(uu h j) x * ↑(uu k i) x else 0) * PX i j fun k_1 => ⟪uu h k_1, uu k k_1⟫) / 2 - 0) = ↑(#SG) * sj 3 9 9 9 9
  rw [sum_congr rfl fun i _ => sum_congr rfl (g:=fun j => (if j=18 then if i=8 then sj 3 9 9 9 9 else 0 else 0)+(if j=8 then if i=18 then sj 3 9 9 9 9 else 0 else 0)) fun j _ => ?_]
  --> ⊢ 0 + ((↑(#SG) * ∑ i, ∑ j, ((if j = 18 then if i = 8 then sj 3 9 9 9 9 else 0 else 0) + if j = 8 then if i = 18 then sj 3 9 9 9 9 else 0 else 0)) / 2 - 0) = ↑(#SG) * sj 3 9 9 9 9
  · simp only [sum_add_distrib,sum_ite_eq',mem_univ,if_true]; /-> ⊢ 0 + (↑(#SG) * (sj 3 9 9 9 9 + sj 3 9 9 9 9) / 2 - 0) = ↑(#SG) * sj 3 9 9 9 9 -/ ring
  --> i : Fin 19;  x✝¹ : i ∈ univ;  j : Fin 19;  x✝ : j ∈ univ
  --> ⊢ (if i = j then 0 else …) = (if j = 18 then if i = 8 then sj 3 9 9 9 9 else 0 else 0) + if j = 8 then if i = 18 then sj 3 9 9 9 9 else 0 else 0
  rw [p]; by_cases z : i=8∧j=18∨i=18∧j=8
  --> z : i = 8 ∧ j = 18 ∨ i = 18 ∧ j = 8
  --> ⊢ (if i = j then 0 else … * if i = 8 ∧ j = 18 ∨ i = 18 ∧ j = 8 then 1 else 0) = …
  · rcases z with ⟨rfl,rfl⟩|⟨rfl,rfl⟩ <;> simpa [spn,uu,Numerics.row] using w
  --> z : ¬(i = 8 ∧ j = 18 ∨ i = 18 ∧ j = 8)
  --> ⊢ (if i = j then 0 else … * if i = 8 ∧ j = 18 ∨ i = 18 ∧ j = 8 then 1 else 0) = …
  · rw [if_neg z,mul_zero,ite_self]; clear p1 p n o w; /-> ⊢ 0 = (if j = 18 then if i = 8 then sj 3 9 9 9 9 else 0 else 0) + if j = 8 then if i = 18 then sj 3 9 9 9 9 else 0 else 0 -/ grind
lemma Scd (h) : ContDiff ℝ (⊤:ℕ∞) (S0 (uu h)) := by
  have this (a) : ContDiff ℝ (⊤:ℕ∞) fun x => uu h a x := by
    simp only [uu,VOa]; /-> ⊢ ContDiff ℝ ↑⊤ fun x => Ph (ho h (row ↑a)) x * RO (row ↑a) x -/ exact (pev_cd _ _).mul (ContDiff.sum fun _ _ => contDiff_const.mul (g3_cd _ _ _ _ _))
  change ContDiff ℝ _ fun x => S0 (uu h) x; simp only [S0,SLa,SS]
  --> ⊢ ContDiff ℝ ↑⊤ fun x => ∑ x_1 ∈ SG, sgn x_1 * ∏ i, ↑(uu h (x_1 i)) (x i)
  exact ContDiff.sum fun s _ => contDiff_const.mul (contDiff_prod fun i _ => (this _).comp (contDiff_apply ℝ Space i))
lemma Sax : HasAxialMomentum 2 fun x => S0 (uu 1) x-S0 (uu 2) x := by
  intro t x
  --> t : ℝ;  x : Fin 19 → Space
  --> ⊢ (fun x => ↑(S0 (uu 1)) x - ↑(S0 (uu 2)) x) (rotateAboutZ t ∘ x) + (fun x => ↑(S0 (uu 1)) x - ↑(S0 (uu 2)) x) (rotateAboutZ (-t) ∘ x) = 2 * cos (↑2 * t) * (fun x => ↑(S0 (uu 1)) x - ↑(S0 (uu 2)) x) x
  have r (o t x) : RO o (rotateAboutZ t x)=RO o x := sc fun p _ => by
    --> o : ℕ;  x : Space;  p : ℕ;  x✝ : p < bN (om o)
    --> ⊢ bc o p * gz (ba p) (bB p) (rotateAboutZ t x) = bc o p * gz (ba p) (bB p) x
    simp only [gz,g3,g1,←exp_add]; congr 2; simp [co_e,rotateAboutZ]; /-> ⊢ -(ba p * (cos t * x.ofLp 0 - sin t * x.ofLp 1) ^ 2) + -(ba p * (sin t * x.ofLp 0 + cos t * x.ofLp 1) ^ 2) = -(ba p * x.ofLp 0 ^ 2) + -(ba p * x.ofLp 1 ^ 2) -/ linear_combination -ba p*(x 0^2+x 1^2)*sin_sq_add_cos_sq t
  have e (h) (s : Pm) (x : Cf) : ∏ i,uu h (s i) (x i)=Ph h (x (s.symm 8))*Ph h (x (s.symm 18))*∏ a : Fin 19,RO (Numerics.row a) (x (s.symm a)) := by
    rw [←Equiv.prod_comp s.symm]; simp only [Equiv.apply_symm_apply,uu,VOa,prod_mul_distrib]
    --> ⊢ (∏ x_1, Ph (ho h (row ↑x_1)) (x ((Equiv.symm s) x_1))) * ∏ x_1, RO (row ↑x_1) (x ((Equiv.symm s) x_1)) = … * ∏ x_1, RO (row ↑x_1) (x ((Equiv.symm s) x_1))
    rw [Fintype.prod_eq_mul 8 18 (by decide) fun a n => by simp [ho,row9,n.1,n.2,Ph0]]; /-> ⊢ Ph (ho h (row ↑8)) (x ((Equiv.symm s) 8)) * Ph (ho h (row ↑18)) (x ((Equiv.symm s) 18)) * … = … -/ rfl
  simp only [S0,SLa,SS,e]; simp only [←sum_sub_distrib,←sum_add_distrib,mul_sum,Function.comp,r]; refine sum_congr rfl fun s _ => ?_
  --> s : Pm;  x✝ : s ∈ SG  ⊢ (long)
  generalize ∏ a : Fin 19,RO (Numerics.row a) (x (s.symm a))=R
  --> R : ℝ  ⊢ (long)
  simp [Ph,pev,hl,co_e,rotateAboutZ,cos_two_mul']; ring
lemma UBd (F : Facts) {U} (h : upp 0<U) : ∃ f,states.IsState f ∧ states.energy f<U := by
  have X : XY 1 := .inl rfl
  have Y : XY 2 := .inr rfl
  have g : (0:ℝ)<SG.card := Nat.cast_pos.2 (card_pos.2 ⟨1,mSG.2 fun _ => rfl⟩)
  have a := diagE F X; have b := diagE F Y
  --> a : ⟪S0 (uu 1), S0 (uu 1)⟫ = ↑(#SG) ∧ EE9 (1 / 2 + 76 * ps (kE 1)) 1 1 = ↑(#SG) * (upp 0 + sj 3 9 9 9 9 - (enn 0 + 171 * kC 1))
  --> b : ⟪S0 (uu 2), S0 (uu 2)⟫ = ↑(#SG) ∧ EE9 (1 / 2 + 76 * ps (kE 1)) 2 2 = ↑(#SG) * (upp 0 + sj 3 9 9 9 9 - (enn 0 + 171 * kC 1))
  have c := offE F X Y (by decide) (1/2+76*ps (kE 1)); have d := offE F Y X (by decide) (1/2+76*ps (kE 1))
  --> c : ⟪S0 (uu 1), S0 (uu 2)⟫ = 0 ∧ EE9 (1 / 2 + 76 * ps (kE 1)) 1 2 = ↑(#SG) * sj 3 9 9 9 9
  --> d : ⟪S0 (uu 2), S0 (uu 1)⟫ = 0 ∧ EE9 (1 / 2 + 76 * ps (kE 1)) 2 1 = ↑(#SG) * sj 3 9 9 9 9
  have N : ⟪S0 (uu 1)-S0 (uu 2),S0 (uu 1)-S0 (uu 2)⟫=2*SG.card := by ilin; /-> ⊢ ⟪S0 (uu 1), S0 (uu 1)⟫ - ⟪S0 (uu 2), S0 (uu 1)⟫ - (⟪S0 (uu 1), S0 (uu 2)⟫ - ⟪S0 (uu 2), S0 (uu 2)⟫) = 2 * ↑(#SG) -/ linarith [a.1,b.1,c.1,d.1]
  have D {h} (H : XY h) (i k) : Dv (eN i k) (S0 (uu h)) (uq h i k) := SD (fun a => by rw [uu,←UV H]; exact (W1.has _).2 k) i
  have f (h) := SF (uu h) fun a s => congrArg (VO h) ((by decide : ∀ a : Fin 19,spn a=1 → Numerics.row (a-10:Fin 19)=Numerics.row a) a s)
  --> f : ∀ (h : ℕ), PureSpin 10 ↑(S0 (uu h))
  refine trial F (S0 (uu 1)-S0 (uu 2)) ((Scd 1).sub (Scd 2)) ⟨fun i j n h x => ?_,fun j h x => ?_,Sax⟩ (fun i k => uq 1 i k-uq 2 i k) (fun i k x => (D X i k x).sub (D Y i k x)) (by linarith) U ?_
  --> i j : Fin 19;  n : i ≠ j;  h : ↑i < 10 ↔ ↑j < 10;  x : Fin 19 → Space
  --> ⊢ ↑(S0 (uu 1) - S0 (uu 2)) (x ∘ ⇑(Equiv.swap i j)) = -↑(S0 (uu 1) - S0 (uu 2)) x
  · simp only [HH.sub,SP _ i j n h x]; /-> ⊢ -↑(S0 (uu 1)) x - -↑(S0 (uu 2)) x = -(↑(S0 (uu 1)) x - ↑(S0 (uu 2)) x) -/ ring
  --> j : Fin 19;  h : 10 ≤ ↑j;  x : Fin 19 → Space
  --> ⊢ ↑(S0 (uu 1) - S0 (uu 2)) x = ∑ i with ↑i < 10, ↑(S0 (uu 1) - S0 (uu 2)) (x ∘ ⇑(Equiv.swap i j))
  · simp only [HH.sub,sum_sub_distrib]; /-> ⊢ ↑(S0 (uu 1)) x - ↑(S0 (uu 2)) x = ∑ x_1 with ↑x_1 < 10, ↑(S0 (uu 1)) (x ∘ ⇑(Equiv.swap x_1 j)) - ∑ x_1 with ↑x_1 < 10, ↑(S0 (uu 2)) (x ∘ ⇑(Equiv.swap x_1 j)) -/ rw [←f 1 j h x,←f 2 j h x]
  --> ⊢ ((1 / 2 + 76 * ps (kE 1)) * KE fun i k => uq 1 i k - uq 2 i k) + ⟪(mu (fun x => PO 1 3 x) ⋯) (S0 (uu 1) - S0 (uu 2)), S0 (uu 1) - S0 (uu 2)⟫ < (U - (enn 0 + 171 * kC 1)) * ⟪S0 (uu 1) - S0 (uu 2), S0 (uu 1) - S0 (uu 2)⟫
  have m (u v : HN) : mu _ (PO_mo 1 3) (u-v)=mu _ (PO_mo 1 3) u-mu _ (PO_mo 1 3) v := by ext x; /-> x : Cf  ⊢ ↑((mu (fun x => PO 1 3 x) ⋯) (u - v)) x = ↑((mu (fun x => PO 1 3 x) ⋯) u - (mu (fun x => PO 1 3 x) ⋯) v) x -/ simp [mu_ap,mul_sub]
  --> m : ∀ (u v : HN), (mu (fun x => PO 1 3 x) ⋯) (u - v) = (mu (fun x => PO 1 3 x) ⋯) u - (mu (fun x => PO 1 3 x) ⋯) v
  rw [N,m]; simp only [KE,inner_sub_left,inner_sub_right,sum_sub_distrib]; unfold EE9 at a b c d
  --> a : ⟪S0 (uu 1), S0 (uu 1)⟫ = ↑(#SG) ∧ (1 / 2 + 76 * ps (kE 1)) * ∑ i, ∑ j, ⟪uq 1 i j, uq 1 i j⟫ + ⟪(mu (fun x => PO 1 3 x) EE9._proof_1) (S0 (uu 1)), S0 (uu 1)⟫ = …
  --> b : ⟪S0 (uu 2), S0 (uu 2)⟫ = ↑(#SG) ∧ (1 / 2 + 76 * ps (kE 1)) * ∑ i, ∑ j, ⟪uq 2 i j, uq 2 i j⟫ + ⟪(mu (fun x => PO 1 3 x) EE9._proof_1) (S0 (uu 2)), S0 (uu 2)⟫ = …
  --> c : ⟪S0 (uu 1), S0 (uu 2)⟫ = 0 ∧ (1 / 2 + 76 * ps (kE 1)) * ∑ i, ∑ j, ⟪uq 1 i j, uq 2 i j⟫ + ⟪(mu (fun x => PO 1 3 x) EE9._proof_1) (S0 (uu 1)), S0 (uu 2)⟫ = ↑(#SG) * sj 3 9 9 9 9
  --> d : ⟪S0 (uu 2), S0 (uu 1)⟫ = 0 ∧ (1 / 2 + 76 * ps (kE 1)) * ∑ i, ∑ j, ⟪uq 2 i j, uq 1 i j⟫ + ⟪(mu (fun x => PO 1 3 x) EE9._proof_1) (S0 (uu 2)), S0 (uu 1)⟫ = ↑(#SG) * sj 3 9 9 9 9
  --> ⊢ (long)
  linarith [a.2,b.2,c.2,d.2,mul_lt_mul_of_pos_left h g]
lemma final (F : Facts) {L U} (l : L ≤ low 0) (u : upp 0<U) : Claim L ∧ ¬Claim U := by
  obtain ⟨f,s,e⟩ := UBd F u
  --> f : (Fin 19 → Space) → ℝ;  s : states.IsState f;  e : states.energy f < U
  have b : L∈lowerBounds (states.energy '' {f|states.IsState f}) := by rintro _ ⟨g,h,rfl⟩; /-> g : (Fin 19 → Space) → ℝ;  h : g ∈ {f | states.IsState f}  ⊢ L ≤ states.energy g -/ exact l.trans (LB F h)
  exact ⟨le_csInf ⟨_,f,s,rfl⟩ b,not_le.2 ((csInf_le ⟨_,b⟩ ⟨f,s,rfl⟩).trans_lt e)⟩
end

theorem main : Facts → Claim (-90.046) ∧ ¬Claim (-81.600) :=
  fun F => final F F.2.2.2.2.2.2.2.2.2.2.2.2.2.2.2.1.1 F.2.2.2.2.2.2.2.2.2.2.2.2.2.2.2.1.2
```
